# Effect of the nuclear size in C₂H₇NO: bounds proved in Lean

## Problem

I want rigorous lower and upper bounds on the rise in the ground-state energy of the molecule C₂H₇NO (SMILES COCN) when its oxygen nucleus at (-0.901, 0.94, 0) is a uniformly charged ball of radius 0.0000571 bohr instead of a point, in hartree. The Hamiltonian is the nonrelativistic Coulomb one, with fixed nuclei. The Lean file below gives their positions in bohr. No other nucleus changes from a point. Each energy is the infimum over states of every spin.

## Result

The exact value is between 0 and 0.00001635883.

## The claim in Lean 4

```lean
import Mathlib

open MeasureTheory

abbrev Space := EuclideanSpace ℝ (Fin 3)

/-- `N` quantum particles: their masses, their potential energy, and a condition on their wave function. -/
structure Particles (N : ℕ) where
  mass : Fin N → ℝ
  potential : (Fin N → Space) → ℝ
  Allowed : ((Fin N → Space) → ℝ) → Prop

def Particles.IsState {N : ℕ} (S : Particles N) (ψ : (Fin N → Space) → ℝ) : Prop :=
  ContDiff ℝ (⊤ : ℕ∞) ψ ∧ HasCompactSupport ψ ∧ S.Allowed ψ ∧ ∫ x, ψ x ^ 2 = 1

noncomputable def kinetic {N : ℕ} (mass : Fin N → ℝ) (ψ : (Fin N → Space) → ℝ)
    (x : Fin N → Space) : ℝ :=
  ∑ i, ∑ k, fderiv ℝ ψ x (Pi.single i (EuclideanSpace.single k 1)) ^ 2 / (2 * mass i)

noncomputable def Particles.energy {N : ℕ} (S : Particles N) (ψ : (Fin N → Space) → ℝ) : ℝ :=
  ∫ x, (kinetic S.mass ψ x + S.potential x * ψ x ^ 2)

noncomputable def Particles.groundEnergy {N : ℕ} (S : Particles N) : ℝ :=
  sInf (S.energy '' {ψ | S.IsState ψ})

/-- The Pauli principle for electrons, of which the first `up` have spin up and the rest spin down. -/
def Pauli {N : ℕ} (up : ℕ) (ψ : (Fin N → Space) → ℝ) : Prop :=
  ∀ i j : Fin N, i ≠ j → (i.val < up ↔ j.val < up) → ∀ x, ψ (x ∘ Equiv.swap i j) = -ψ x

/-- The Coulomb energy of electrons at `x`, among nuclei given as (charge, position). -/
noncomputable def coulomb {N : ℕ} (nuclei : List (ℝ × Space)) (x : Fin N → Space) : ℝ :=
  ∑ i, ((∑ j ∈ Finset.Iio i, 1 / ‖x i - x j‖) - (nuclei.map fun n => n.1 / ‖x i - n.2‖).sum)

/-- The Coulomb repulsion of the nuclei, with each pair counted once. -/
noncomputable def nuclearRepulsion : List (ℝ × Space) → ℝ
  | [] => 0
  | n :: rest => (rest.map fun m => n.1 * m.1 / ‖n.2 - m.2‖).sum + nuclearRepulsion rest

/-- `N` electrons, `up` of them with spin up, among fixed nuclei. -/
noncomputable def molecule (N up : ℕ) (nuclei : List (ℝ × Space)) : Particles N where
  mass _ := 1
  potential x := coulomb nuclei x + nuclearRepulsion nuclei
  Allowed := Pauli up

/-- The same particles, with a further condition on their wave function. -/
def Particles.restrict {N : ℕ} (S : Particles N) (P : ((Fin N → Space) → ℝ) → Prop) : Particles N :=
  { S with Allowed := fun ψ => S.Allowed ψ ∧ P ψ }

/-- The same particles, with `V` added to their potential energy. -/
def Particles.perturb {N : ℕ} (S : Particles N) (V : (Fin N → Space) → ℝ) : Particles N :=
  { S with potential := fun x => S.potential x + V x }

/-- The energy levels, by the min-max principle. They are counted from 0, with multiplicity. -/
noncomputable def Particles.level {N : ℕ} (S : Particles N) (k : ℕ) : ℝ :=
  sInf {E | ∃ ψ : Fin (k + 1) → (Fin N → Space) → ℝ, ∀ c : Fin (k + 1) → ℝ, ∑ a, c a ^ 2 = 1 →
    S.IsState (∑ a, c a • ψ a) ∧ S.energy (∑ a, c a • ψ a) ≤ E}

noncomputable def mean {N : ℕ} (f ψ : (Fin N → Space) → ℝ) : ℝ :=
  ∫ x, f x * ψ x ^ 2

/-- The value of `A` in the ground state, or its least value if there are several: the lower limit of
`A ψ` as the energy of `ψ` tends to the lowest. -/
noncomputable def Particles.groundValue {N : ℕ} (S : Particles N) (A : ((Fin N → Space) → ℝ) → ℝ) : ℝ :=
  sSup {a | ∃ ε > 0, ∀ ψ, S.IsState ψ → S.energy ψ ≤ S.groundEnergy + ε → a ≤ A ψ}

/-- The change in the energy of electrons at `x` when a point charge `Z` at `p` is spread evenly over a
ball of radius `a`. -/
noncomputable def spreadCharge {N : ℕ} (Z : ℝ) (p : Space) (a : ℝ) (x : Fin N → Space) : ℝ :=
  ∑ i, if ‖x i - p‖ < a then Z / ‖x i - p‖ - Z * (3 * a ^ 2 - ‖x i - p‖ ^ 2) / (2 * a ^ 3) else 0

noncomputable def nuclei : List (ℝ × Space) :=
  [(6, !₂[-3.357, -0.052, 0]), (8, !₂[-0.901, 0.94, 0]), (6, !₂[1.013, -0.947, 0]),
   (7, !₂[3.473, 0.157, 0]), (1, !₂[-3.697, -1.213, 1.684]), (1, !₂[-3.697, -1.213, -1.684]),
   (1, !₂[-4.641, 1.554, 0]), (1, !₂[0.808, -2.147, -1.69]), (1, !₂[0.808, -2.147, 1.69]),
   (1, !₂[3.689, 1.27, 1.546]), (1, !₂[3.689, 1.27, -1.546])]

noncomputable def quantity : ℝ :=
  ((molecule 34 17 nuclei).perturb (spreadCharge 8 !₂[-0.901, 0.94, 0] 0.0000571)).groundEnergy
    - (molecule 34 17 nuclei).groundEnergy

def Claim (bound : ℝ) : Prop :=
  bound ≤ quantity
```

## Numerical facts

These assertions were checked in ball arithmetic. The proof assumes them, as the proposition `Facts` about exact real numbers, with their definitions in the namespace `Numerics`. A body of `...` stands for an array in the certificate.

```python
bits = 64
def size() -> Nat: ...
def node(i: Nat) -> Real: ...
def terms(f: Nat) -> Nat: ...
def coef(f: Nat, k: Nat) -> Real: ...
def rate(f: Nat, k: Nat) -> Real: ...
def expo(f: Nat, k: Nat) -> Nat: ...
def par(k: Nat) -> Real: ...
def cen(k: Nat) -> Real: ...
def clo(f: Nat, i: Nat) -> Real: ...
def chi(f: Nat, i: Nat) -> Real: ...
def ric(l: Nat, e: Nat, i: Nat, d: Nat) -> Real: ...
def wgt(l: Nat, e: Nat, i: Nat) -> Real: ...
nc = size()
nf = nc * 128
# par: 0 chemical potential, 1 weight of the perturbation, 2 pair slack, 3 regularisation
assert 0 < nc and 0 < par(0) and 0 < par(1) and 0 < par(2) and 0 < par(3)

@table(nf + 1)
def rr(i: Nat) -> Real:
    return node(i // 128) + (node(i // 128 + 1) - node(i // 128)) * real(i % 128) / 128
@table(nc + 1)
def rc(i: Nat) -> Real:
    return rr(i * 128)
assert rr(0) == 0 and rr(nf) == 2.625 and all(rr(i) < rr(i + 1) for i in range(nf))

# Smooth truncated powers and their derivatives.
def T0(n: Nat, x: Real) -> Real:
    return 0 if x <= 0 else x ** n * exp(-(1 / (1000000000 * x)))
def Td(d: Nat, n: Nat, x: Real) -> Real:
    return T0(n, x) if d == 0 else real(n) * Td(d - 1, n - 1, x) + Td(d - 1, n - 2, x) / 1000000000
@table(31, 3, 80)
def cf(f: Nat, d: Nat, k: Nat) -> Real:
    return coef(f, k) * (-rate(f, k)) ** d
def part(sg: Real, f: Nat, d: Nat, x: Real) -> Real:
    return sum((0 if sg * cf(f, d, k) <= 0 else sg * cf(f, d, k) * Td(d, expo(f, k), 1 - rate(f, k) * x)) for k in range(terms(f)))
# Functions: 0-2 G, 3-4 F (of r^2); 5 other nuclei, 6-12 orbitals, 13-30 pair features (of r).
def parts(sg: Real, f: Nat, r: Real) -> Real:
    return part(sg, 0, f, r ** 2) if f < 3 else (part(sg, 3, f - 3, r ** 2) if f < 5 else part(sg, f, 0, r))
assert all(1 <= rate(f, k) * (2.625 ** 2 if f < 5 else 2.625) for f in range(31) for k in range(terms(f)))
assert all(4 <= expo(0, k) for k in range(terms(0))) and all(2 <= expo(3, k) for k in range(terms(3)))
@table(nf + 1, 31)
def pp(i: Nat, f: Nat) -> Real:
    return parts(1, f, rr(i))
@table(nf + 1, 31)
def pn(i: Nat, f: Nat) -> Real:
    return parts(-1, f, rr(i))
def lo(f: Nat, i: Nat) -> Real:
    return pp(i + 1, f) - pn(i, f)
def hi(f: Nat, i: Nat) -> Real:
    return pp(i, f) - pn(i + 1, f)
def md(a: Real, b: Real) -> Real:
    return (a + b) / 2
def rd(a: Real, b: Real) -> Real:
    return abs(b - a) / 2
def mr(a: Real, ra: Real, b: Real, rb: Real) -> Real:
    return abs(a) * rb + ra * (abs(b) + rb)
@table(31, nf)
def fm(f: Nat, i: Nat) -> Real:
    return md(lo(f, i), hi(f, i))
@table(31, nf)
def fr(f: Nat, i: Nat) -> Real:
    return rd(lo(f, i), hi(f, i))
def dglo(i: Nat) -> Real:
    return lo(0, i) + 2 * min(lo(1, i) * rr(i) ** 2, lo(1, i) * rr(i + 1) ** 2)
# Enclosures on the coarse cells. Number 0 is g = r G, and number 1 is g'.
assert all(0 <= lo(0, i) and clo(0, i // 128) <= rr(i) * lo(0, i) and rr(i + 1) * hi(0, i) <= chi(0, i // 128) and clo(1, i // 128) <= dglo(i) and all(clo(f + 3, i // 128) <= lo(f + 3, i) and hi(f + 3, i) <= chi(f + 3, i // 128) for f in range(28)) for i in range(nf))
assert all(0 <= clo(0, i) and 0 <= clo(3, i) and chi(0, i) <= (2.625 - rc(i + 1)) * (clo(3, i) + par(3) + par(2) * (2.625 - rc(i + 1))) for i in range(nc))

# The radial inequalities, by a Riccati certificate.
@table(2, 36, nf + 1)
def sv(l: Nat, e: Nat, i: Nat) -> Real:
    t = real(i % 128) / 128
    return ric(l, e, i // 128, 0) + t * (ric(l, e, i // 128, 1) + t * (ric(l, e, i // 128, 2) + t * ric(l, e, i // 128, 3)))
def ix(j: Nat, k: Nat) -> Nat:
    return 8 + max(j, k) * (max(j, k) + 1) // 2 + min(j, k)
def dV(r: Real) -> Real:
    return 8 - 12 * min(r / 0.0000571, 1) + 4 * min(r / 0.0000571, 1) ** 3
def sqh(f: Nat, i: Nat) -> Real:
    return (abs(fm(f, i)) + fr(f, i)) ** 2
def ulo(i: Nat) -> Real:
    return par(0) - hi(5, i) - sum(cen(k) * fm(13 + k, i) + abs(cen(k)) * fr(13 + k, i) + sqh(13 + k, i) / 2 + sqh(19 + k, i) / 2 + sqh(25 + k, i) / 3 for k in range(6))
def sm(l: Nat, e: Nat, i: Nat) -> Real:
    return md(sv(l, e, i), sv(l, e, i + 1))
def sr(l: Nat, e: Nat, i: Nat) -> Real:
    return rd(sv(l, e, i), sv(l, e, i + 1))
def sd(l: Nat, e: Nat, i: Nat) -> Real:
    return (sv(l, e, i + 1) - sv(l, e, i)) / (rr(i + 1) - rr(i))
@table(nf)
def xm(i: Nat) -> Real:
    return md(rr(i), rr(i + 1))
@table(nf)
def xr(i: Nat) -> Real:
    return rd(rr(i), rr(i + 1))
def rank(l: Nat) -> Nat:
    return 7 if l == 0 else 0
def am(l: Nat, i: Nat) -> Real:
    return xm(i) * (5 * fm(1, i) + 2 * (xm(i) * (xm(i) * fm(2, i))) + fm(4, i)) + 2 * sm(l, 0, i)
def ar(l: Nat, i: Nat) -> Real:
    return mr(xm(i), xr(i), 5 * fm(1, i) + 2 * (xm(i) * (xm(i) * fm(2, i))) + fm(4, i), 5 * fr(1, i) + 2 * mr(xm(i), xr(i), xm(i) * fm(2, i), mr(xm(i), xr(i), fm(2, i), fr(2, i))) + fr(4, i)) + 2 * sr(l, 0, i)
def bm(l: Nat, i: Nat, k: Nat) -> Real:
    return 2 * (xm(i) * sm(l, k + 1, i))
def br(l: Nat, i: Nat, k: Nat) -> Real:
    return 2 * mr(xm(i), xr(i), sm(l, k + 1, i), sr(l, k + 1, i))
def tm(l: Nat, i: Nat, k: Nat) -> Real:
    return sd(l, k + 1, i) + sum(sm(l, ix(k, j), i) * fm(6 + j, i) for j in range(rank(l)))
def cm(l: Nat, i: Nat, k: Nat) -> Real:
    return 4 * sm(l, k + 1, i) + 2 * (xm(i) * tm(l, i, k))
def cr(l: Nat, i: Nat, k: Nat) -> Real:
    return 4 * sr(l, k + 1, i) + 2 * mr(xm(i), xr(i), tm(l, i, k), 0 + sum(mr(sm(l, ix(k, j), i), sr(l, ix(k, j), i), fm(6 + j, i), fr(6 + j, i)) for j in range(rank(l))))
def ww(l: Nat, e: Nat, i: Nat) -> Real:
    return exp(wgt(l, e, i // 128))
def plo(i: Nat) -> Real:
    return dglo(i) + lo(3, i) / 2 + par(3) / 2
def sing(l: Nat, i: Nat) -> Real:
    return 2 * (sm(l, 0, i) - sr(l, 0, i)) - 8 * (hi(0, i) + hi(3, i)) - par(1) * dV(rr(i)) + 2 * real(l) * (max(lo(0, i) + lo(3, i) / 2, 0) / rr(i + 1))
def zlo(l: Nat, i: Nat) -> Real:
    return (sing(l, i) / rr(i + 1) if i == 0 else min(sing(l, i) / rr(i + 1), sing(l, i) / rr(i))) + ulo(i) + sd(l, 0, i) + sum(bm(l, i, k) * (xm(i) * fm(6 + k, i)) - mr(bm(l, i, k), br(l, i, k), xm(i) * fm(6 + k, i), mr(xm(i), xr(i), fm(6 + k, i), fr(6 + k, i))) for k in range(rank(l)))
def d0(l: Nat, i: Nat) -> Real:
    return plo(i) - ar(l, i) * ww(l, 0, i) / 2 - sum(br(l, i, k) * ww(l, 1, i) / 2 for k in range(rank(l)))
def d1(l: Nat, i: Nat) -> Real:
    return zlo(l, i) - ar(l, i) / ww(l, 0, i) / 2 - sum(cr(l, i, k) * ww(l, 2, i) / 2 for k in range(rank(l)))
def d2(l: Nat, i: Nat, k: Nat) -> Real:
    return br(l, i, k) / ww(l, 1, i) / 2 + cr(l, i, k) / ww(l, 2, i) / 2
def mat(l: Nat, i: Nat, a: Nat, b: Nat) -> Real:
    return (d0(l, i) if b == 0 else (am(l, i) if b == 1 else bm(l, i, b - 2))) if a == 0 else ((0 if b == 0 else (d1(l, i) if b == 1 else cm(l, i, b - 2))) if a == 1 else (0 if b == 0 else (0 if b == 1 else sd(l, ix(a - 2, b - 2), i) - (d2(l, i, a - 2) if a == b else 0))))
assert all(0 <= sing(l, 0) and sv(l, 0, nf) == 0 and all(sv(l, k + 1, nf) == 0 and all(sv(l, ix(k, j), nf) == (1 if k == j else 0) for j in range(rank(l))) for k in range(rank(l))) for l in range(2))
assert all(psd(rank(l) + 2, lambda a, b: mat(l, i, a, b)) for i in range(nf) for l in range(2))

# The pair inequality, by bisection in e = 1 - cos(angle).
def ptest(A: Real, D: Real, H: Real, q0: Real, q1: Real, m0: Real, m1: Real, k0: Real, k1: Real, k2: Real, e0: Real, e1: Real) -> Real:
    c = 1 - md(e0, e1)
    h = rd(e0, e1)
    K = k0 + c * (k1 + k2 * c) + h * (abs(k1 + 2 * k2 * c) + abs(k2) * h)
    return A + min(D * (q0 / (q0 + m1 * e1)), D * (q1 / (q1 + m0 * e0))) + H * (e0 / (q1 + m1 * e0)) - max(K * sqrt(q0 + m0 * e0), K * sqrt(q1 + m1 * e1))
def prec(n: Nat, A: Real, D: Real, H: Real, q0: Real, q1: Real, m0: Real, m1: Real, k0: Real, k1: Real, k2: Real, e0: Real, e1: Real) -> Nat:
    return 1 if n == 0 else (0 if 0 < ptest(A, D, H, q0, q1, m0, m1, k0, k1, k2, e0, e1) else prec(n - 1, A, D, H, q0, q1, m0, m1, k0, k1, k2, e0, md(e0, e1)) + prec(n - 1, A, D, H, q0, q1, m0, m1, k0, k1, k2, md(e0, e1), e1))
def near(i: Nat, n: Nat) -> Real:
    return clo(1, i) if n == 0 else min(near(i, n - 1), clo(1, i + n))
def far(i: Nat, j: Nat) -> Real:
    return min((clo(0, j) - chi(0, i)) / (rc(j) - rc(i + 1)), (clo(0, j) - chi(0, i)) / (rc(j + 1) - rc(i)))
def dlow(i: Nat, j: Nat) -> Real:
    return near(i, j - i) if j <= i + 1 else (max(near(i, j - i), far(i, j)) if j < i + 200 else far(i, j))
@table(31, nc)
def gm(f: Nat, i: Nat) -> Real:
    return md(clo(f, i), chi(f, i))
@table(31, nc)
def gd(f: Nat, i: Nat) -> Real:
    return rd(clo(f, i), chi(f, i))
def km(f: Nat, i: Nat, j: Nat) -> Real:
    return sum(gm(f + k, i) * gm(f + k, j) for k in range(6))
def kr(f: Nat, i: Nat, j: Nat) -> Real:
    return sum(mr(gm(f + k, i), gd(f + k, i), gm(f + k, j), gd(f + k, j)) for k in range(6))
assert all(j < i or prec(16, clo(3, i) + clo(3, j) + par(3), dlow(i, j), clo(0, i) * rc(j) + clo(0, j) * rc(i), max(rc(j) - rc(i + 1), 0) ** 2, (rc(j + 1) - rc(i)) ** 2, 2 * rc(i) * rc(j), 2 * rc(i + 1) * rc(j + 1), km(13, i, j) - km(25, i, j) / 3 + kr(13, i, j) + kr(19, i, j) + 2 / 3 * kr(25, i, j) - par(2), km(19, i, j), km(25, i, j), 0, 2) == 0 for i in range(nc) for j in range(nc))

# The other nuclei, by subdivision of the directions.
def one(X: Real, Y: Real, Z: Real, r0: Real, r1: Real, i: Nat, x: Real, y: Real, z: Real, h: Real) -> Real:
    u = x * X + y * Y + z * Z
    c = u * (3 - x * x - y * y - z * z - 3 * h * h / 2) / 2
    e = h * (abs(X - u * x) + abs(Y - u * y) + abs(Z - u * z) + 3 * h * abs(u) / 4)
    n = X ** 2 + Y ** 2 + Z ** 2
    a = sqrt(max(r0 ** 2 + n - 2 * max((c + e) * r0, (c + e) * r1), (sqrt(n) - r1) ** 2))
    b = sqrt(r1 ** 2 + n - 2 * min((c - e) * r0, (c - e) * r1))
    t = max((r1 - (c - e)) * clo(0, i), (r1 - (c - e)) * chi(0, i))
    return chi(3, i) / a + max(t / a ** 3, t / b ** 3)
def ten(r0: Real, r1: Real, i: Nat, x: Real, y: Real, z: Real, h: Real) -> Real:
    return 6 * one(-2.456, -0.992, 0, r0, r1, i, x, y, z, h) + 6 * one(1.914, -1.887, 0, r0, r1, i, x, y, z, h) + 7 * one(4.374, -0.783, 0, r0, r1, i, x, y, z, h) + 1 * one(-2.796, -2.153, 1.684, r0, r1, i, x, y, z, h) + 1 * one(-2.796, -2.153, -1.684, r0, r1, i, x, y, z, h) + 1 * one(-3.740, 0.614, 0, r0, r1, i, x, y, z, h) + 1 * one(1.709, -3.087, -1.69, r0, r1, i, x, y, z, h) + 1 * one(1.709, -3.087, 1.69, r0, r1, i, x, y, z, h) + 1 * one(4.590, 0.330, 1.546, r0, r1, i, x, y, z, h) + 1 * one(4.590, 0.330, -1.546, r0, r1, i, x, y, z, h)
def erec(n: Nat, i: Nat, x: Real, y: Real, z: Real, h: Real) -> Nat:
    return 1 if n == 0 else (0 if (abs(x) + h) ** 2 + (abs(y) + h) ** 2 + (abs(z) + h) ** 2 < 1 or 1 < max(abs(x) - h, 0) ** 2 + max(abs(y) - h, 0) ** 2 + max(abs(z) - h, 0) ** 2 or ten(rc(i), rc(i + 1), i, x, y, z, h) < clo(5, i) + par(4) else erec(n - 1, i, x - h / 2, y - h / 2, z - h / 2, h / 2) + erec(n - 1, i, x - h / 2, y - h / 2, z + h / 2, h / 2) + erec(n - 1, i, x - h / 2, y + h / 2, z - h / 2, h / 2) + erec(n - 1, i, x - h / 2, y + h / 2, z + h / 2, h / 2) + erec(n - 1, i, x + h / 2, y - h / 2, z - h / 2, h / 2) + erec(n - 1, i, x + h / 2, y - h / 2, z + h / 2, h / 2) + erec(n - 1, i, x + h / 2, y + h / 2, z - h / 2, h / 2) + erec(n - 1, i, x + h / 2, y + h / 2, z + h / 2, h / 2))
assert 0 < par(4) and all(erec(15, i, 0, 0, 0, 1) == 0 for i in range(nc))

# The norms of the orbitals, and the total.
def vn(k: Nat) -> Real:
    return sum((rr(i + 1) - rr(i)) * (rr(i + 1) ** 2 * sqh(6 + k, i)) for i in range(nf))
assert show((2 * sum(vn(k) for k in range(7)) + 34 * (par(0) + par(4)) + 561 * par(2) + 80000 * par(3) + sum(cen(k) ** 2 for k in range(6)) / 2) / par(1)) < 0.00001635883
```

The certificate's arrays, by value or by size: size = 4860; node: 4862; terms: 31; coef: 31 × 80; rate: 31 × 80; expo: 31 × 80; par = [0.2010614532070029, 190467067.7681258, 0.006602952092259012, 2e-06, 0.003]; cen: 6; clo: 31 × 4860; chi: 31 × 4860; ric: 2 × 36 × 4861 × 4; wgt: 2 × 3 × 4860.

The calls to `show` printed:

```text
[1.635695908346700371019703e-5 +/- 4.04e-21]
```

## Proof

Comments that start with `-->` or `/->` are Lean's own output: what is new in the first goal and its hypotheses before the next tactic, apart from very long entries. In them, … is a subterm that hasn't changed since that goal or hypothesis was last shown.

```lean
noncomputable section
open MeasureTheory Filter Topology Function
open scoped RealInnerProductSpace ContDiff
set_option maxHeartbeats 1000000
abbrev Cf := Fin 34 → Space
def Zn : Fin 11 → ℝ := ![6,8,6,7,1,1,1,1,1,1,1]
def pO : Space := !₂[-0.901, 0.94, 0]
def Rn : Fin 11 → Space := ![!₂[-3.357, -0.052, 0], pO, !₂[1.013, -0.947, 0], !₂[3.473, 0.157, 0], !₂[-3.697, -1.213, 1.684], !₂[-3.697, -1.213, -1.684], !₂[-4.641, 1.554, 0], !₂[0.808, -2.147, -1.69], !₂[0.808, -2.147, 1.69], !₂[3.689, 1.27, 1.546], !₂[3.689, 1.27, -1.546]]
lemma Zn0 (n) : 0 ≤ Zn n := by fin_cases n <;> simp [Zn]
lemma Zns : ∑ n, Zn n = 34 := by norm_num [Zn, Fin.sum_univ_succ]
def ee (k : Space → Space → ℝ) (x : Cf) : ℝ := (∑ i, ∑ j, k (x i) (x j)) / 2
def ne' (k : Space → Space → ℝ) (x : Cf) : ℝ := ∑ i, ∑ n, Zn n * k (x i) (Rn n)
def cb (x y : Space) : ℝ := 1 / ‖x - y‖
lemma cb0 (x y) : 0 ≤ cb x y := by unfold cb; positivity
lemma cbs (x y) : cb x y = cb y x := by simp [cb, norm_sub_rev]
@[simp] lemma cbd (x) : cb x x = 0 := by simp [cb]
lemma ee0 (x) : 0 ≤ ee cb x := by unfold ee cb; /-> ⊢ 0 ≤ (∑ i, ∑ j, 1 / ‖x i - x j‖) / 2 -/ positivity
lemma ne0 (x) : 0 ≤ ne' cb x := Finset.sum_nonneg fun _ _ => Finset.sum_nonneg fun _ _ => mul_nonneg (Zn0 _) (cb0 _ _)
def pot (k : Space → Space → ℝ) (x : Cf) : ℝ := ee k x - ne' k x
def gr (ψ : Cf → ℝ) (x : Cf) (i : Fin 34) : Space :=
  WithLp.toLp 2 fun k => fderiv ℝ ψ x (Pi.single i (EuclideanSpace.single k 1))
def kin (ψ : Cf → ℝ) (x : Cf) : ℝ := ∑ i, ‖gr ψ x i‖ ^ 2 / 2
def en (E : ℝ) (ψ : Cf → ℝ) (x : Cf) : ℝ := kin ψ x + (pot cb x - E) * ψ x ^ 2
def nn (ψ : Cf → ℝ) (x : Cf) : ℝ := kin ψ x + (ee cb x + ne' cb x + 17) * ψ x ^ 2
lemma kin0 (ψ x) : 0 ≤ kin ψ x := by unfold kin; /-> ⊢ 0 ≤ ∑ i, ‖gr ψ x i‖ ^ 2 / 2 -/ positivity
structure Tst (ψ : Cf → ℝ) : Prop where
  s : ContDiff ℝ ∞ ψ
  k : HasCompactSupport ψ
def Low (E : ℝ) : Prop := ∀ ψ, Tst ψ → Pauli 17 ψ → 0 ≤ ∫ x, en E ψ x
def Sm (E : ℝ) (f : (Cf → ℝ) → Cf → ℝ) : Prop := ∀ η > 0, ∃ t > 0, ∀ ψ, Tst ψ → Pauli 17 ψ →
  Integrable (f ψ) ∧ 0 ≤ (∫ x, en E ψ x) + t * ((∫ x, f ψ x) + η * ∫ x, nn ψ x)
lemma in3 (x y : Space) : ⟪x, y⟫ = x 0 * y 0 + x 1 * y 1 + x 2 * y 2 := by
  simp [PiLp.inner_apply, Fin.sum_univ_three, mul_comm]
lemma n3 (x : Space) : ‖x‖ ^ 2 = x 0 ^ 2 + x 1 ^ 2 + x 2 ^ 2 := by
  rw [← real_inner_self_eq_norm_sq, in3]; ring
lemma gr_inner (ψ x i) (h : Space) : ⟪gr ψ x i, h⟫ = fderiv ℝ ψ x (Pi.single i h) := by
  have : h = h 0 • EuclideanSpace.single 0 1 + h 1 • EuclideanSpace.single 1 1 + h 2 • EuclideanSpace.single 2 1 := by
    ext k; /-> k : Fin 3  ⊢ h.ofLp k = (… + …).ofLp k -/ fin_cases k <;> simp
  conv_rhs => rw [this]
  --> ⊢ ⟪gr ψ x i, h⟫ = (fderiv ℝ ψ x) (Pi.single i (h.ofLp 0 • EuclideanSpace.single 0 1 + h.ofLp 1 • EuclideanSpace.single 1 1 + h.ofLp 2 • EuclideanSpace.single 2 1))
  simp only [Pi.single_add, Pi.single_smul, map_add, map_smul, in3, gr, smul_eq_mul]; /-> ⊢ (fderiv ℝ ψ x) (Pi.single i (EuclideanSpace.single 0 1)) * h.ofLp 0 + (fderiv ℝ ψ x) (Pi.single i (EuclideanSpace.single 1 1)) * h.ofLp 1 + (fderiv ℝ ψ x) (Pi.single i (EuclideanSpace.single 2 1)) * h.ofLp 2 = h.ofLp 0 * (fderiv ℝ ψ x) (Pi.single i (EuclideanSpace.single 0 1)) + h.ofLp 1 * (fderiv ℝ ψ x) (Pi.single i (EuclideanSpace.single 1 1)) + h.ofLp 2 * (fderiv ℝ ψ x) (Pi.single i (EuclideanSpace.single 2 1)) -/ ring
variable {ψ : Cf → ℝ}
lemma Tst.c (h : Tst ψ) : Continuous ψ := h.s.continuous
lemma Tst.d (h : Tst ψ) : Differentiable ℝ ψ := h.s.differentiable (by simp)
lemma Tst.g (h : Tst ψ) (i) : Continuous fun x => gr ψ x i := by
  have := h.s.continuous_fderiv (by simp)
  --> this : Continuous (fderiv ℝ ψ)
  unfold gr; /-> ⊢ Continuous fun x => WithLp.toLp 2 fun k => (fderiv ℝ ψ x) (Pi.single i (EuclideanSpace.single k 1)) -/ fun_prop
lemma Tst.sl (h : Tst ψ) (x i y) : HasFDerivAt (fun y => ψ (update x i y)) (innerSL ℝ (gr ψ (update x i y) i)) y := by
  refine ((h.d _).hasFDerivAt.comp y (hasFDerivAt_update (𝕜 := ℝ) x (i := i) y)).congr_fderiv ?_
  --> ⊢ fderiv ℝ ψ (update x i y) ∘SL ContinuousLinearMap.pi (Pi.single i (ContinuousLinearMap.id ℝ Space)) = (innerSL ℝ) (gr ψ (update x i y) i)
  ext v
  --> v : Space  ⊢ (fderiv ℝ ψ (update x i y) ∘SL …) v = ((innerSL ℝ) (gr ψ (update x i y) i)) v
  rw [innerSL_apply_apply, gr_inner, ContinuousLinearMap.comp_apply]; congr 1
  --> ⊢ (ContinuousLinearMap.pi (Pi.single i (ContinuousLinearMap.id ℝ Space))) v = Pi.single i v
  funext j; by_cases e : j = i
  --> j : Fin 34;  e : j = i
  --> ⊢ (ContinuousLinearMap.pi (Pi.single i (ContinuousLinearMap.id ℝ Space))) v j = Pi.single i v j
  · subst e; /-> ⊢ (ContinuousLinearMap.pi (Pi.single j (ContinuousLinearMap.id ℝ Space))) v j = Pi.single j v j -/ simp
  --> j : Fin 34;  e : ¬j = i
  --> ⊢ (ContinuousLinearMap.pi (Pi.single i (ContinuousLinearMap.id ℝ Space))) v j = Pi.single i v j
  · simp [e]
lemma Tst.gr_eq (h : Tst ψ) {x i v} {D : Space →L[ℝ] ℝ} {f : Space → ℝ} (hd : HasFDerivAt f D (x i))
    (hf : ∀ y, ψ (update x i y) = f y) (e : ∀ w, D w = ⟪v, w⟫) : gr ψ x i = v := by
  have := h.sl x i (x i)
  --> this : HasFDerivAt (fun y => ψ (update x i y)) ((innerSL ℝ) (gr ψ (update x i (x i)) i)) (x i)
  simp only [hf, update_eq_self] at this
  --> this : HasFDerivAt (fun y => f y) ((innerSL ℝ) (gr ψ x i)) (x i)
  apply ext_inner_right ℝ; intro w
  --> w : Space  ⊢ ⟪gr ψ x i, w⟫ = ⟪v, w⟫
  rw [← e, hd.unique this]; /-> ⊢ ⟪gr ψ x i, w⟫ = ((innerSL ℝ) (gr ψ x i)) w -/ rfl
lemma gr_zero {x} (h : x ∉ tsupport ψ) (i) : gr ψ x i = 0 := by
  ext k; /-> k : Fin 3  ⊢ (gr ψ x i).ofLp k = WithLp.ofLp 0 k -/ simp [gr, fderiv_of_notMem_tsupport ℝ h]
lemma Tst.cs (h : Tst ψ) {f : Cf → ℝ} (z : ∀ x, ψ x = 0 → (∀ i, gr ψ x i = 0) → f x = 0) : HasCompactSupport f :=
  HasCompactSupport.intro h.k fun x hx => z x (image_eq_zero_of_notMem_tsupport hx) (gr_zero hx)
lemma Tst.int (h : Tst ψ) {f : Cf → ℝ} (c : Continuous f) (z : ∀ x, ψ x = 0 → (∀ i, gr ψ x i = 0) → f x = 0) : Integrable f :=
  c.integrable_of_hasCompactSupport (h.cs z)
lemma Tst.i2 (h : Tst ψ) : Integrable fun x => ψ x ^ 2 := h.int (h.c.pow 2) (by simp +contextual)
lemma Tst.ig (h : Tst ψ) (i) : Integrable fun x => ‖gr ψ x i‖ ^ 2 / 2 :=
  h.int (by have := h.g i; fun_prop) (by simp +contextual)
lemma Tst.ik (h : Tst ψ) : Integrable (kin ψ) := integrable_finset_sum _ fun i _ => h.ig i

/-- `f` is integrable, with integral `a`. -/
def HI {α} [MeasureSpace α] (f : α → ℝ) (a : ℝ) : Prop := Integrable f ∧ ∫ x, f x = a
section
variable {α} [MeasureSpace α] {f g : α → ℝ} {a b : ℝ}
lemma hI (h : Integrable f) : HI f (∫ x, f x) := ⟨h, rfl⟩
lemma HI.add (h : HI f a) (k : HI g b) : HI (fun x => f x + g x) (a + b) := ⟨h.1.add k.1, by rw [integral_add h.1 k.1, h.2, k.2]⟩
lemma HI.sub (h : HI f a) (k : HI g b) : HI (fun x => f x - g x) (a - b) := ⟨h.1.sub k.1, by rw [integral_sub h.1 k.1, h.2, k.2]⟩
lemma HI.mul (h : HI f a) (c : ℝ) : HI (fun x => c * f x) (c * a) := ⟨h.1.const_mul c, by rw [integral_const_mul, h.2]⟩
lemma HI.sum {ι} (s : Finset ι) {f : ι → α → ℝ} {a : ι → ℝ} (h : ∀ i, HI (f i) (a i)) : HI (fun x => ∑ i ∈ s, f i x) (∑ i ∈ s, a i) := …  -- left out, as it's much like another proof
lemma HI.le (h : HI f a) (k : HI g b) (e : ∀ x, f x ≤ g x) : a ≤ b := h.2 ▸ k.2 ▸ integral_mono h.1 k.1 e
lemma HI.lea (h : HI f a) (k : HI g b) (e : ∀ᵐ x, f x ≤ g x) : a ≤ b := h.2 ▸ k.2 ▸ integral_mono_ae h.1 k.1 e
lemma HI.cg (h : HI f a) (e : ∀ x, g x = f x) : HI g a := by rwa [funext e]
end

lemma int_der {f D : Cf → ℝ} (h : Tst f) (v : Cf) (hd : ∀ x, HasDerivAt (fun t : ℝ => f (x + t • v)) (D x) 0) : HI D 0 := by
  have i1 : Integrable fun x => fderiv ℝ f x v :=
    ((h.s.continuous_fderiv (by simp)).clm_apply continuous_const).integrable_of_hasCompactSupport (h.k.fderiv_apply ℝ v)
  have := integral_mul_fderiv_eq_neg_fderiv_mul_of_integrable (μ := volume) (f := fun _ => (1:ℝ)) (g := f) (v := v)
    (by simp) (by simpa using i1) (by simpa using h.c.integrable_of_hasCompactSupport h.k) (fun _ _ => by fun_prop) (fun x _ => h.d x)
  --> this : ∫ (x : Cf), 1 * (fderiv ℝ f x) v = -∫ (x : Cf), (fderiv ℝ (fun x => 1) x) v * f x
  exact HI.cg ⟨i1, by simpa using this⟩ fun x => (hd x).unique ((h.d x).hasFDerivAt.hasLineDerivAt v)

lemma hardy0 (h : Tst ψ) (i) (L : Cf → Space) (hL : ContDiff ℝ ∞ L)
    (e : ∀ (x : Cf) (t : ℝ) (v : Space), L (x + t • (Pi.single i v : Cf)) = L x + t • v) {δ : ℝ} (hδ : 0 < δ) :
    ∃ a, HI (fun x => (√(‖L x‖ ^ 2 + δ))⁻¹ * ψ x ^ 2) a ∧ a ≤ 1/68 * (∫ x, ‖gr ψ x i‖ ^ 2 / 2) + 34 * ∫ x, ψ x ^ 2 := by
  let w x := (√(‖L x‖ ^ 2 + δ))⁻¹
  have ws : ContDiff ℝ ∞ w := (((hL.norm_sq ℝ).add contDiff_const).sqrt fun x => by positivity).inv fun x => by positivity
  have hs := h.s
  --> hs : ContDiff ℝ ∞ ψ
  have k (k : Fin 3) : HI (fun x => (w x - L x k ^ 2 * w x ^ 3) * ψ x ^ 2 + 2 * L x k * w x * ψ x * gr ψ x i k) 0 := by
    refine int_der (f := fun x => L x k * w x * ψ x ^ 2) ⟨(((contDiff_euclidean.1 hL) k).mul ws).mul (hs.pow 2), h.cs (by simp +contextual)⟩ (Pi.single i (EuclideanSpace.single k 1)) fun x => ?_
    --> x : Cf
    --> ⊢ HasDerivAt (fun t => (L (x + t • Pi.single i (EuclideanSpace.single k 1))).ofLp k * w (x + t • Pi.single i (EuclideanSpace.single k 1)) * ψ (x + t • Pi.single i (EuclideanSpace.single k 1)) ^ 2) (… + …) 0
    have a := (((((hasDerivAt_id' (0:ℝ)).smul_const (EuclideanSpace.single k (1:ℝ))).const_add (L x)).norm_sq.add_const δ).sqrt (by positivity)).fun_inv (by positivity)
    --> a : HasDerivAt (fun i => (√(‖L x + i • EuclideanSpace.single k 1‖ ^ 2 + δ))⁻¹) (-(2 * ⟪L x + 0 • EuclideanSpace.single k 1, 1 • EuclideanSpace.single k 1⟫ / (2 * √(‖L x + 0 • EuclideanSpace.single k 1‖ ^ 2 + δ))) / √(‖L x + 0 • EuclideanSpace.single k 1‖ ^ 2 + δ) ^ 2) 0
    have b : HasDerivAt (fun t : ℝ => ψ (x + t • (Pi.single i (EuclideanSpace.single k 1) : Cf))) (gr ψ x i k) 0 := (h.d x).hasFDerivAt.hasLineDerivAt _
    refine (((((hasDerivAt_id' (0:ℝ)).const_add (L x k)).fun_mul a).fun_mul (b.fun_pow 2)).congr_deriv ?_).congr_of_eventuallyEq (.of_forall fun t => ?_)
    · simp [w, EuclideanSpace.inner_single_right]
      --> ⊢ ((√(‖L x‖ ^ 2 + δ))⁻¹ + (L x).ofLp k * (-(2 * (L x).ofLp k / (2 * √(‖L x‖ ^ 2 + δ))) / √(‖L x‖ ^ 2 + δ) ^ 2)) * ψ x ^ 2 + (L x).ofLp k * (√(‖L x‖ ^ 2 + δ))⁻¹ * (2 * ψ x * (gr ψ x i).ofLp k) = ((√(‖L x‖ ^ 2 + δ))⁻¹ - (L x).ofLp k ^ 2 * (√(‖L x‖ ^ 2 + δ) ^ 3)⁻¹) * ψ x ^ 2 + 2 * (L x).ofLp k * (√(‖L x‖ ^ 2 + δ))⁻¹ * ψ x * (gr ψ x i).ofLp k
      generalize √(‖L x‖ ^ 2 + δ) = s; /-> s : ℝ  ⊢ (s⁻¹ + (L x).ofLp k * (-(2 * (L x).ofLp k / (2 * s)) / s ^ 2)) * ψ x ^ 2 + (L x).ofLp k * s⁻¹ * (2 * ψ x * (gr ψ x i).ofLp k) = (s⁻¹ - (L x).ofLp k ^ 2 * (s ^ 3)⁻¹) * ψ x ^ 2 + 2 * (L x).ofLp k * s⁻¹ * ψ x * (gr ψ x i).ofLp k -/ ring
    --> t : ℝ
    --> ⊢ … t = (fun i_1 => ((L x).ofLp k + i_1) * (√(‖L x + i_1 • EuclideanSpace.single k 1‖ ^ 2 + δ))⁻¹ * ψ (x + i_1 • Pi.single i (EuclideanSpace.single k 1)) ^ 2) t
    · simp [w, e]
  have i0 := hI (h.int (f := fun x => w x * ψ x ^ 2) (ws.continuous.mul (h.c.pow 2)) (by simp +contextual))
  --> i0 : HI (fun x => w x * ψ x ^ 2) (∫ (x : Cf), w x * ψ x ^ 2)
  refine ⟨_, i0, (i0.le ((((hI (h.ig i)).mul (1/68)).add ((hI h.i2).mul 34)).add ((HI.sum Finset.univ k).mul (1/2))) fun x => ?_).trans (by simp)⟩
  --> x : Cf
  --> ⊢ w x * ψ x ^ 2 ≤ 1 / 68 * (‖gr ψ x i‖ ^ 2 / 2) + 34 * ψ x ^ 2 + 1 / 2 * ∑ i_1, ((w x - (L x).ofLp i_1 ^ 2 * w x ^ 3) * ψ x ^ 2 + 2 * (L x).ofLp i_1 * w x * ψ x * (gr ψ x i).ofLp i_1)
  have w0 : 0 ≤ w x := by positivity
  have w1 : ‖L x‖ ^ 2 * w x ^ 2 ≤ 1 := by
    simp only [w]; rw [inv_pow, Real.sq_sqrt (by positivity), mul_inv_le_iff₀ (by positivity)]; /-> ⊢ ‖L x‖ ^ 2 ≤ 1 * (‖L x‖ ^ 2 + δ) -/ linarith
  simp only [n3, Fin.sum_univ_three] at w1 ⊢
  --> w1 : ((L x).ofLp 0 ^ 2 + (L x).ofLp 1 ^ 2 + (L x).ofLp 2 ^ 2) * w x ^ 2 ≤ 1  ⊢ (long)
  have s (k) := sq_nonneg (gr ψ x i k + 68 * L x k * w x * ψ x)
  --> s : ∀ (k : Fin 3), 0 ≤ ((gr ψ x i).ofLp k + 68 * (L x).ofLp k * w x * ψ x) ^ 2  ⊢ (long)
  linarith [s 0, s 1, s 2, mul_le_mul_of_nonneg_right w1 (sq_nonneg (ψ x)), mul_le_mul_of_nonneg_right w1 (mul_nonneg w0 (sq_nonneg (ψ x)))]

lemma hardy (h : Tst ψ) (i) (L : Cf → Space) (hL : ContDiff ℝ ∞ L)
    (e : ∀ (x : Cf) (t : ℝ) (v : Space), L (x + t • (Pi.single i v : Cf)) = L x + t • v) :
    Integrable (fun x => 1 / ‖L x‖ * ψ x ^ 2) ∧ ∫ x, 1 / ‖L x‖ * ψ x ^ 2 ≤ 1/68 * (∫ x, ‖gr ψ x i‖ ^ 2 / 2) + 34 * ∫ x, ψ x ^ 2 := by
  have c := h.c; have cL := hL.continuous
  --> c : Continuous ψ;  cL : Continuous L
  set B := 1/68 * (∫ x, ‖gr ψ x i‖ ^ 2 / 2) + 34 * ∫ x, ψ x ^ 2
  --> ⊢ Integrable (fun x => 1 / ‖L x‖ * ψ x ^ 2) volume ∧ ∫ (x : Cf), 1 / ‖L x‖ * ψ x ^ 2 ≤ B
  let f (n : ℕ) x := ENNReal.ofReal ((√(‖L x‖ ^ 2 + 1 / (n + 1)))⁻¹ * ψ x ^ 2)
  have m : AEStronglyMeasurable (fun x => 1 / ‖L x‖ * ψ x ^ 2) volume := Measurable.aestronglyMeasurable (by fun_prop)
  have p : 0 ≤ᵐ[volume] fun x => 1 / ‖L x‖ * ψ x ^ 2 := .of_forall fun x => by dsimp; /-> x : Cf  ⊢ 0 ≤ 1 / ‖L x‖ * ψ x ^ 2 -/ positivity
  have : ∫⁻ x, ENNReal.ofReal (1 / ‖L x‖ * ψ x ^ 2) ≤ ENNReal.ofReal B := by
    refine (lintegral_mono fun x => ?_).trans ((lintegral_liminf_le (u := atTop) (f := f) fun n => by simp only [f]; fun_prop).trans ?_)
    --> x : Cf  ⊢ ENNReal.ofReal (1 / ‖L x‖ * ψ x ^ 2) ≤ liminf (fun i => f i x) atTop
    · by_cases z : L x = 0
      --> z : L x = 0
      · simp [z]
      --> z : ¬L x = 0
      refine le_of_eq_of_le ?_ (ENNReal.tendsto_ofReal (((tendsto_one_div_add_atTop_nhds_zero_nat.const_add (‖L x‖ ^ 2)).sqrt.inv₀ (by simpa using z)).mul_const (ψ x ^ 2))).liminf_eq.ge
      --> ⊢ ENNReal.ofReal (1 / ‖L x‖ * ψ x ^ 2) = ENNReal.ofReal ((√(‖L x‖ ^ 2 + 0))⁻¹ * ψ x ^ 2)
      simp
    --> ⊢ liminf (fun i => ∫⁻ (a : Cf), f i a) atTop ≤ ENNReal.ofReal B
    · refine liminf_le_of_frequently_le' (.of_forall fun n => ?_)
      --> n : ℕ  ⊢ ∫⁻ (a : Cf), f n a ≤ ENNReal.ofReal B
      obtain ⟨a, h1, h2⟩ := hardy0 h i L hL e (δ := 1 / (n + 1)) (by positivity)
      --> a : ℝ;  h1 : HI (fun x => (√(‖L x‖ ^ 2 + 1 / (↑n + 1)))⁻¹ * ψ x ^ 2) a
      --> h2 : a ≤ (1 / 68 * ∫ (x : Cf), ‖gr ψ x i‖ ^ 2 / 2) + 34 * ∫ (x : Cf), ψ x ^ 2
      rw [← ofReal_integral_eq_lintegral_ofReal h1.1 (.of_forall fun x => by dsimp; positivity), h1.2]
      --> ⊢ ENNReal.ofReal a ≤ ENNReal.ofReal B
      exact ENNReal.ofReal_le_ofReal h2
  refine ⟨⟨m, (hasFiniteIntegral_iff_ofReal p).2 (this.trans_lt ENNReal.ofReal_lt_top)⟩, ?_⟩
  --> ⊢ ∫ (x : Cf), 1 / ‖L x‖ * ψ x ^ 2 ≤ B
  rw [integral_eq_lintegral_of_nonneg_ae p m]
  --> ⊢ (∫⁻ (a : Cf), ENNReal.ofReal (1 / ‖L a‖ * ψ a ^ 2)).toReal ≤ B
  exact ENNReal.toReal_le_of_le_ofReal (by positivity) this
lemma Tst.hn (h : Tst ψ) (i) (p : Space) : Integrable (fun x => cb (x i) p * ψ x ^ 2) ∧ ∫ x, cb (x i) p * ψ x ^ 2 ≤ 1/68 * (∫ x, ‖gr ψ x i‖ ^ 2 / 2) + 34 * ∫ x, ψ x ^ 2 :=
  hardy h i (fun x => x i - p) (by fun_prop) (by intros; simp; /-> x✝ : Cf;  t✝ : ℝ  ⊢ x✝ i + t✝ • v✝ - p = x✝ i - p + t✝ • v✝ -/ abel)
lemma Tst.he (h : Tst ψ) (i j) : Integrable (fun x => cb (x i) (x j) * ψ x ^ 2) := by
  by_cases e : j = i
  --> e : j = i
  · simp [e]
  --> e : ¬j = i
  exact (hardy h i (fun x => x i - x j) (by fun_prop) (by intros; simp [e]; abel)).1
def Ker (k : Space → Space → ℝ) : Prop := Measurable (fun p : Space × Space => k p.1 p.2) ∧ ∃ C, ∀ x y, |k x y| ≤ C * cb x y
lemma kcb : Ker cb := ⟨by unfold cb; fun_prop, 1, fun x y => by simp [abs_of_nonneg (cb0 x y)]⟩
lemma Ker.int {k} (K : Ker k) (h : Tst ψ) {a b : Cf → Space} (ha : Measurable a) (hb : Measurable b)
    (I : Integrable fun x => cb (a x) (b x) * ψ x ^ 2) : Integrable fun x => k (a x) (b x) * ψ x ^ 2 := by
  obtain ⟨m, C, hC⟩ := K
  --> m : Measurable fun p => k p.1 p.2;  C : ℝ;  hC : ∀ (x y : Space), |k x y| ≤ C * cb x y
  refine (I.const_mul C).mono' ((m.comp (ha.prodMk hb)).mul (h.c.pow 2).measurable).aestronglyMeasurable (.of_forall fun x => ?_)
  --> x : Cf  ⊢ ‖k (a x) (b x) * ψ x ^ 2‖ ≤ C * (cb (a x) (b x) * ψ x ^ 2)
  rw [Real.norm_eq_abs, abs_mul, abs_sq, ← mul_assoc]; gcongr; /-> ⊢ |k (a x) (b x)| ≤ C * cb (a x) (b x) -/ exact hC _ _
lemma Tst.iee (h : Tst ψ) {k} (K : Ker k) : Integrable fun x => ee k x * ψ x ^ 2 := by
  simp only [ee, div_mul_eq_mul_div, Finset.sum_mul]
  --> ⊢ Integrable (fun x => (∑ x_1, ∑ i, k (x x_1) (x i) * ψ x ^ 2) / 2) volume
  exact (integrable_finset_sum _ fun i _ => integrable_finset_sum _ fun j _ => K.int h (by fun_prop) (by fun_prop) (h.he i j)).div_const 2
lemma Tst.ine (h : Tst ψ) {k} (K : Ker k) : Integrable fun x => ne' k x * ψ x ^ 2 := by
  simp only [ne', mul_assoc, Finset.sum_mul]
  --> ⊢ Integrable (fun x => ∑ x_1, ∑ x_2, Zn x_2 * (k (x x_1) (Rn x_2) * ψ x ^ 2)) volume
  exact integrable_finset_sum _ fun i _ => integrable_finset_sum _ fun j _ => (K.int h (by fun_prop) (by fun_prop) (h.hn i _).1).const_mul _
lemma Tst.ip (h : Tst ψ) {k} (K : Ker k) : Integrable fun x => pot k x * ψ x ^ 2 := by
  simp only [pot, sub_mul]; /-> ⊢ Integrable (fun x => ee k x * ψ x ^ 2 - ne' k x * ψ x ^ 2) volume -/ exact (h.iee K).sub (h.ine K)
lemma Tst.ien (h : Tst ψ) (E) : HI (en E ψ) ((∫ x, kin ψ x) + (∫ x, ee cb x * ψ x ^ 2) - (∫ x, ne' cb x * ψ x ^ 2) - E * ∫ x, ψ x ^ 2) :=
  ((((hI h.ik).add (hI (h.iee kcb))).sub (hI (h.ine kcb))).sub ((hI h.i2).mul E)).cg fun x => by unfold en pot; /-> ⊢ kin ψ x + (ee cb x - ne' cb x - E) * ψ x ^ 2 = kin ψ x + ee cb x * ψ x ^ 2 - ne' cb x * ψ x ^ 2 - E * ψ x ^ 2 -/ ring
lemma Tst.inn (h : Tst ψ) : HI (nn ψ) ((∫ x, kin ψ x) + (∫ x, ee cb x * ψ x ^ 2) + (∫ x, ne' cb x * ψ x ^ 2) + 17 * ∫ x, ψ x ^ 2) :=
  ((((hI h.ik).add (hI (h.iee kcb))).add (hI (h.ine kcb))).add ((hI h.i2).mul 17)).cg fun x => by unfold nn; /-> ⊢ kin ψ x + (ee cb x + ne' cb x + 17) * ψ x ^ 2 = kin ψ x + ee cb x * ψ x ^ 2 + ne' cb x * ψ x ^ 2 + 17 * ψ x ^ 2 -/ ring
lemma Tst.neb (h : Tst ψ) : ∫ x, ne' cb x * ψ x ^ 2 ≤ (∫ x, kin ψ x) / 2 + 39304 * ∫ x, ψ x ^ 2 := by
  have := (HI.sum Finset.univ fun i => HI.sum Finset.univ fun n => (hI (h.hn i (Rn n)).1).mul (Zn n)).2
  --> this : ∫ (x : Cf), (fun x => ∑ i, ∑ i_1, Zn i_1 * (cb (x i) (Rn i_1) * ψ x ^ 2)) x = ∑ i, ∑ i_1, Zn i_1 * ∫ (x : Cf), cb (x i) (Rn i_1) * ψ x ^ 2
  simp only [ne', mul_assoc, Finset.sum_mul, kin]
  --> ⊢ ∫ (x : Cf), ∑ x_1, ∑ x_2, Zn x_2 * (cb (x x_1) (Rn x_2) * ψ x ^ 2) ≤ (∫ (x : Cf), ∑ i, ‖gr ψ x i‖ ^ 2 / 2) / 2 + 39304 * ∫ (x : Cf), ψ x ^ 2
  rw [this, (HI.sum Finset.univ fun i => hI (h.ig i)).2]
  --> ⊢ ∑ i, ∑ i_1, Zn i_1 * ∫ (x : Cf), cb (x i) (Rn i_1) * ψ x ^ 2 ≤ (∑ i, ∫ (x : Cf), ‖gr ψ x i‖ ^ 2 / 2) / 2 + 39304 * ∫ (x : Cf), ψ x ^ 2
  refine (Finset.sum_le_sum fun i _ => Finset.sum_le_sum fun n _ => mul_le_mul_of_nonneg_left (h.hn i _).2 (Zn0 n)).trans ?_
  --> ⊢ ∑ i, ∑ i_1, Zn i_1 * ((1 / 68 * ∫ (x : Cf), ‖gr ψ x i‖ ^ 2 / 2) + 34 * ∫ (x : Cf), ψ x ^ 2) ≤ …
  simp only [← Finset.sum_mul, Zns, ← Finset.mul_sum, Finset.sum_add_distrib]
  --> ⊢ 34 * ((1 / 68 * ∑ i, ∫ (x : Cf), ‖gr ψ x i‖ ^ 2 / 2) + (∑ i, 34) * ∫ (x : Cf), ψ x ^ 2) ≤ …
  simp; /-> ⊢ 34 * ((68⁻¹ * ∑ i, ∫ (x : Cf), ‖gr ψ x i‖ ^ 2 / 2) + 34 * 34 * ∫ (x : Cf), ψ x ^ 2) ≤ … -/ linarith
lemma fub (i : Fin 34) {f : Cf → ℝ} (h : Integrable f) :
    Integrable (fun p : Space × (Fin 33 → Space) => f (i.insertNth p.1 p.2)) (volume.prod volume) ∧
    ∫ x, f x = ∫ p : Space × (Fin 33 → Space), f (i.insertNth p.1 p.2) ∂(volume.prod volume) := by
  have m := (volume_preserving_piFinSuccAbove (fun _ : Fin 34 => Space) i).symm
  --> m : MeasurePreserving (⇑(MeasurableEquiv.piFinSuccAbove (fun x => Space) i).symm) volume volume
  exact ⟨(m.integrable_comp_emb (MeasurableEquiv.measurableEmbedding _)).2 h, (m.integral_comp' f).symm⟩
lemma HI.perm {f : Cf → ℝ} {a} (h : HI f a) (σ : Equiv.Perm (Fin 34)) : HI (fun x : Cf => f (x ∘ σ)) a := …  -- left out, as it's much like another proof
lemma slice (i : Fin 34) {f : Cf → ℝ} (h : Integrable f) :
    HI (fun z : Fin 33 → Space => ∫ y, f (update (i.insertNth 0 z : Cf) i y)) (∫ x, f x) := by
  obtain ⟨a, b⟩ := fub i h
  --> a : Integrable (fun p => f (i.insertNth p.1 p.2)) (volume.prod volume)
  --> b : ∫ (x : Cf), f x = ∫ (p : Space × (Fin 33 → Space)), f (i.insertNth p.1 p.2) ∂volume.prod volume
  simp only [Fin.update_insertNth]
  --> ⊢ HI (fun z => ∫ (y : Space), f (i.insertNth y z)) (∫ (x : Cf), f x)
  exact ⟨a.integral_prod_right, by rw [b, integral_prod_symm _ a]⟩
end
noncomputable section
open MeasureTheory Filter Topology Function
open scoped RealInnerProductSpace ContDiff
set_option maxHeartbeats 1000000
lemma tay (d h : Space) {ρ : ℝ} (h0 : 0 ≤ ρ) (h1 : ρ ≤ 1/2) (hh : ‖h‖ ≤ ρ * ‖d‖) :
    |1 / ‖d - h‖ - 1 / ‖d‖ - ⟪h, d⟫ / ‖d‖ ^ 3| ≤ 3 * ρ ^ 2 / ‖d‖ := by
  by_cases z : d = 0
  --> z : d = 0
  · simp [z] at hh; /-> hh : h = 0 -/ simp [z, hh]
  --> z : ¬d = 0
  have a0 := norm_pos_iff.2 z
  --> a0 : 0 < ‖d‖
  have e : ⟪h, d⟫ = (‖d‖ ^ 2 + ‖h‖ ^ 2 - ‖d - h‖ ^ 2) / 2 := by rw [norm_sub_sq_real, real_inner_comm]; /-> ⊢ ⟪d, h⟫ = (‖d‖ ^ 2 + ‖h‖ ^ 2 - (‖d‖ ^ 2 - 2 * ⟪d, h⟫ + ‖h‖ ^ 2)) / 2 -/ ring
  have t := abs_norm_sub_norm_le d (d - h)
  --> t : |‖d‖ - ‖d - h‖| ≤ ‖d - (d - h)‖
  rw [sub_sub_cancel] at t
  --> t : |‖d‖ - ‖d - h‖| ≤ ‖h‖
  have n0 := norm_nonneg h
  --> n0 : 0 ≤ ‖h‖
  rw [e]; clear e
  --> ⊢ |1 / ‖d - h‖ - 1 / ‖d‖ - (‖d‖ ^ 2 + ‖h‖ ^ 2 - ‖d - h‖ ^ 2) / 2 / ‖d‖ ^ 3| ≤ 3 * ρ ^ 2 / ‖d‖
  generalize ‖d‖ = a at *; generalize ‖d - h‖ = b at *; generalize ‖h‖ = n at *
  --> a : ℝ;  a0 : 0 < a;  b n : ℝ;  n0 : 0 ≤ n;  hh : n ≤ ρ * a;  t : |a - b| ≤ n
  --> ⊢ |1 / b - 1 / a - (a ^ 2 + n ^ 2 - b ^ 2) / 2 / a ^ 3| ≤ 3 * ρ ^ 2 / a
  have b1 : a ≤ 2 * b := by nlinarith [(abs_le.1 t).2]
  have b0 : 0 < b := by linarith
  have t2 : (a - b) ^ 2 ≤ n ^ 2 := sq_le_sq' (abs_le.1 t).1 (abs_le.1 t).2
  have n2 : n ^ 2 ≤ (ρ * a) ^ 2 := by gcongr
  have q : (a - b) ^ 2 * (a / b) ≤ n ^ 2 * 2 := mul_le_mul t2 ((div_le_iff₀ b0).2 b1) (by positivity) (by positivity)
  have q0 : 0 ≤ (a - b) ^ 2 * (a / b) := by positivity
  rw [show 1 / b - 1 / a - (a ^ 2 + n ^ 2 - b ^ 2) / 2 / a ^ 3 = ((a - b) ^ 2 * (a / b) + (a - b) ^ 2 / 2 - n ^ 2 / 2) / a ^ 3 by field_simp; /-> ⊢ a ^ 2 * (a - b) * 2 - b * (a ^ 2 + n ^ 2 - b ^ 2) = (a - b) ^ 2 * (a * 2 + b) - b * n ^ 2 -/ ring,
    show 3 * ρ ^ 2 / a = 3 * (ρ * a) ^ 2 / a ^ 3 by field_simp, abs_div, abs_of_pos (pow_pos a0 3)]
  --> ⊢ |(a - b) ^ 2 * (a / b) + (a - b) ^ 2 / 2 - n ^ 2 / 2| / a ^ 3 ≤ 3 * (ρ * a) ^ 2 / a ^ 3
  gcongr; rw [abs_le]; /-> ⊢ -(3 * (ρ * a) ^ 2) ≤ … ∧ (a - b) ^ 2 * (a / b) + (a - b) ^ 2 / 2 - n ^ 2 / 2 ≤ 3 * (ρ * a) ^ 2 -/ constructor <;> linarith [sq_nonneg (a - b)]
lemma inb {e d : Space} {M : ℝ} (h : ‖e‖ ≤ M * ‖d‖) : |⟪e, d⟫ / ‖d‖ ^ 3| ≤ M * (1 / ‖d‖) := by
  by_cases z : d = 0
  --> z : d = 0
  · simp [z]
  --> z : ¬d = 0
  have a0 := norm_pos_iff.2 z
  --> a0 : 0 < ‖d‖
  rw [abs_div, abs_of_pos (pow_pos a0 3)]
  --> ⊢ |⟪e, d⟫| / ‖d‖ ^ 3 ≤ M * (1 / ‖d‖)
  calc _ ≤ M * ‖d‖ * ‖d‖ / ‖d‖ ^ 3 := by gcongr; /-> ⊢ |⟪e, d⟫| ≤ M * ‖d‖ * ‖d‖ -/ exact (abs_real_inner_le_norm _ _).trans (by gcongr)
    _ = _ := by field_simp
def vk (g : Space → Space) (x y : Space) : ℝ := ⟪g x - g y, x - y⟫ / ‖x - y‖ ^ 3
lemma tay2 {d d' e e' : Space} {t M η : ℝ} (t0 : 0 < t) (M0 : 0 ≤ M) (η0 : 0 < η) (t1 : t * M < 1/4) (t2 : t * (12 * M ^ 2) < η)
    (hd : d = d' - t • e) (h1 : ‖e‖ ≤ M * ‖d‖) (h2 : ‖e' - e‖ ≤ η * ‖d‖) :
    |1 / ‖d‖ - 1 / ‖d'‖ - t * (⟪e', d'⟫ / ‖d'‖ ^ 3)| ≤ t * (6 * η) * (1 / ‖d'‖) := by
  have n : ‖t • e‖ ≤ t * (M * ‖d‖) := by rw [norm_smul, Real.norm_of_nonneg t0.le]; /-> ⊢ t * ‖e‖ ≤ t * (M * ‖d‖) -/ gcongr
  have a : ‖d‖ ≤ 2 * ‖d'‖ := by
    have := norm_sub_le d' (t • e); rw [← hd] at this; /-> this : ‖d‖ ≤ ‖d'‖ + ‖t • e‖ -/ nlinarith [norm_nonneg d]
  have b := tay d' (t • e) (ρ := 2 * t * M) (by positivity) (by linarith) (by nlinarith [mul_nonneg t0.le M0])
  --> b : |1 / ‖d' - t • e‖ - 1 / ‖d'‖ - ⟪t • e, d'⟫ / ‖d'‖ ^ 3| ≤ 3 * (2 * t * M) ^ 2 / ‖d'‖
  have c := inb (e := e' - e) (d := d') (M := 2 * η) (by nlinarith)
  --> c : |⟪e' - e, d'⟫ / ‖d'‖ ^ 3| ≤ 2 * η * (1 / ‖d'‖)
  rw [← hd, real_inner_smul_left] at b; rw [inner_sub_left] at c
  --> b : |1 / ‖d‖ - 1 / ‖d'‖ - t * ⟪e, d'⟫ / ‖d'‖ ^ 3| ≤ 3 * (2 * t * M) ^ 2 / ‖d'‖
  --> c : |(⟪e', d'⟫ - ⟪e, d'⟫) / ‖d'‖ ^ 3| ≤ 2 * η * (1 / ‖d'‖)
  have p : 0 ≤ t * (1 / ‖d'‖) := by positivity
  have q := mul_le_mul_of_nonneg_left t2.le p
  --> q : t * (1 / ‖d'‖) * (t * (12 * M ^ 2)) ≤ t * (1 / ‖d'‖) * η
  have r := mul_nonneg p η0.le
  --> r : 0 ≤ t * (1 / ‖d'‖) * η
  rw [abs_le] at *
  --> b : -(3 * (2 * t * M) ^ 2 / ‖d'‖) ≤ … ∧ 1 / ‖d‖ - 1 / ‖d'‖ - t * ⟪e, d'⟫ / ‖d'‖ ^ 3 ≤ 3 * (2 * t * M) ^ 2 / ‖d'‖
  --> c : -(2 * η * (1 / ‖d'‖)) ≤ (⟪e', d'⟫ - ⟪e, d'⟫) / ‖d'‖ ^ 3 ∧ (⟪e', d'⟫ - ⟪e, d'⟫) / ‖d'‖ ^ 3 ≤ 2 * η * (1 / ‖d'‖)
  --> ⊢ -(t * (6 * η) * (1 / ‖d'‖)) ≤ … ∧ 1 / ‖d‖ - 1 / ‖d'‖ - t * (⟪e', d'⟫ / ‖d'‖ ^ 3) ≤ t * (6 * η) * (1 / ‖d'‖)
  constructor
  --> ⊢ -(t * (6 * η) * (1 / ‖d'‖)) ≤ 1 / ‖d‖ - 1 / ‖d'‖ - t * (⟪e', d'⟫ / ‖d'‖ ^ 3)
  · linear_combination b.1 + t * c.2 + q + 3 * r
  --> ⊢ 1 / ‖d‖ - 1 / ‖d'‖ - t * (⟪e', d'⟫ / ‖d'‖ ^ 3) ≤ t * (6 * η) * (1 / ‖d'‖)
  · linear_combination b.2 + t * c.1 + q + 3 * r
lemma kinb {ξ K K0 : Space} {u t M η : ℝ} (t0 : 0 < t) (η0 : 0 < η) (t2 : t * (M + η) ^ 2 < η)
    (h1 : ‖K0‖ ≤ M * (‖ξ‖ + |u|)) (h2 : ‖K - K0‖ ≤ η * (‖ξ‖ + |u|)) :
    ‖ξ + t • K‖ ^ 2 / 2 ≤ ‖ξ‖ ^ 2 / 2 + t * ⟪ξ, K0⟫ + t * (6 * η) * (‖ξ‖ ^ 2 / 2 + u ^ 2 / 2) := by
  have a : ‖K‖ ^ 2 ≤ ((M + η) * (‖ξ‖ + |u|)) ^ 2 := by gcongr; /-> ⊢ ‖K‖ ≤ (M + η) * (‖ξ‖ + |u|) -/ linarith [norm_sub_norm_le K K0]
  have b : ⟪ξ, K - K0⟫ ≤ (‖ξ‖ + |u|) * (η * (‖ξ‖ + |u|)) := (real_inner_le_norm _ _).trans (by gcongr; /-> ⊢ ‖ξ‖ ≤ ‖ξ‖ + |u| -/ simp)
  have c : (‖ξ‖ + |u|) ^ 2 ≤ 2 * (‖ξ‖ ^ 2 + u ^ 2) := by nlinarith [sq_nonneg (‖ξ‖ - |u|), sq_abs u]
  rw [inner_sub_right] at b
  --> b : ⟪ξ, K⟫ - ⟪ξ, K0⟫ ≤ (‖ξ‖ + |u|) * (η * (‖ξ‖ + |u|))
  rw [norm_add_sq_real, norm_smul, real_inner_smul_right, Real.norm_of_nonneg t0.le]
  --> ⊢ (‖ξ‖ ^ 2 + 2 * (t * ⟪ξ, K⟫) + (t * ‖K‖) ^ 2) / 2 ≤ …
  linear_combination t ^ 2 / 2 * a + t * b + t * (‖ξ‖ + |u|) ^ 2 / 2 * t2.le + 3 / 2 * t * η * c
lemma opb {D : Space →L[ℝ] Space} {b : Space} {M : ℝ} (h : ‖D‖ ≤ M) (k : ‖b‖ ≤ M) (ξ) (u : ℝ) : ‖D ξ + u • b‖ ≤ M * (‖ξ‖ + |u|) := by
  refine (norm_add_le _ _).trans ?_
  --> ⊢ ‖D ξ‖ + ‖u • b‖ ≤ M * (‖ξ‖ + |u|)
  rw [norm_smul, Real.norm_eq_abs]; /-> ⊢ ‖D ξ‖ + |u| * ‖b‖ ≤ M * (‖ξ‖ + |u|) -/ nlinarith [D.le_of_opNorm_le h ξ, abs_nonneg u]
lemma unif {Y} [NormedAddCommGroup Y] {K : Set Space} (hK : IsCompact K) (f : ℝ → Space → Y)
    (c : ∀ x, ContinuousAt (fun p : ℝ × Space => f p.1 p.2) (0, x)) (z : ∀ x, f 0 x = 0) (o : ∀ t, ∀ x ∉ K, f t x = 0) {η : ℝ} (h : 0 < η) :
    ∀ᶠ t in 𝓝 0, ∀ x, ‖f t x‖ ≤ η := by
  filter_upwards [hK.eventually_forall_of_forall_eventually (x₀ := (0:ℝ)) (P := fun t x => ‖f t x‖ ≤ η) fun x _ =>
    (c x).norm.eventually (ge_mem_nhds (by simpa [z] using h))] with t ht x
  --> t : ℝ;  ht : ∀ y ∈ K, ‖f t y‖ ≤ η;  x : Space
  by_cases e : x ∈ K
  --> e : x ∈ K
  · exact ht x e
  --> e : x ∉ K
  · simp [o t x e, h.le]
lemma lipb {f : Space → Space} {D : Space → Space →L[ℝ] Space} (h : ∀ x, HasFDerivAt f (D x) x) {M} (b : ∀ x, ‖D x‖ ≤ M) (x y) : ‖f x - f y‖ ≤ M * ‖x - y‖ :=
  convex_univ.norm_image_sub_le_of_norm_hasFDerivWithin_le (fun x _ => (h x).hasFDerivWithinAt) (fun x _ => b x) trivial trivial
lemma chg (Φ : Space ≃ₜ Space) {D : Space → Space →L[ℝ] Space} (h : ∀ x, HasFDerivAt Φ (D x) x) {m : Space → ℝ} (hm : ∀ x, (D x).det = m x ^ 2)
    {f : Cf → ℝ} {a} (I : HI f a) : HI (fun x : Cf => (∏ i, m (x i)) ^ 2 * f fun i => Φ (x i)) a := by
  let P : Cf ≃ₜ Cf := Homeomorph.piCongrRight fun _ => Φ
  have d (x : Cf) (_ : x ∈ Set.univ) : HasFDerivWithinAt P (ContinuousLinearMap.pi fun i => (D (x i)).comp (ContinuousLinearMap.proj i)) Set.univ x :=
    (hasFDerivAt_pi.2 fun i => (h (x i)).comp x (hasFDerivAt_apply i x)).hasFDerivWithinAt
  have a1 := integral_image_eq_integral_abs_det_fderiv_smul volume .univ d P.injective.injOn f
  --> a1 : ∫ (x : Cf) in ⇑P '' Set.univ, f x = ∫ (x : Cf) in Set.univ, |(ContinuousLinearMap.pi fun i => D (x i) ∘SL ContinuousLinearMap.proj i).det| • f (P x)
  have a2 := integrableOn_image_iff_integrableOn_abs_det_fderiv_smul volume .univ d P.injective.injOn f
  --> a2 : IntegrableOn f (⇑P '' Set.univ) volume ↔ IntegrableOn (fun x => |(ContinuousLinearMap.pi fun i => D (x i) ∘SL ContinuousLinearMap.proj i).det| • f (P x)) Set.univ volume
  simp only [Set.image_univ, P.range_coe, Measure.restrict_univ, integrableOn_univ, ContinuousLinearMap.det_pi, hm, Finset.prod_pow, abs_sq, smul_eq_mul] at a1 a2
  --> a1 : ∫ (x : Cf), f x = ∫ (x : Cf), (∏ x_1, m (x x_1)) ^ 2 * f (P x)
  --> a2 : Integrable f volume ↔ Integrable (fun x => (∏ x_1, m (x x_1)) ^ 2 * f (P x)) volume
  exact ⟨a2.1 I.1, a1.symm.trans I.2⟩
lemma potb {k} {x y : Cf} {t c : ℝ} (h1 : ∀ i j, |cb (x i) (x j) - cb (y i) (y j) - t * k (y i) (y j)| ≤ c * cb (y i) (y j))
    (h2 : ∀ i j, |cb (x i) (Rn j) - cb (y i) (Rn j) - t * k (y i) (Rn j)| ≤ c * cb (y i) (Rn j)) :
    pot cb x ≤ pot cb y + t * pot k y + c * (ee cb y + ne' cb y) := by
  have a : ee cb x ≤ ee cb y + t * ee k y + c * ee cb y := by
    simp only [ee, ← mul_div_assoc, ← add_div, Finset.mul_sum, ← Finset.sum_add_distrib]
    --> ⊢ (∑ i, ∑ j, cb (x i) (x j)) / 2 ≤ (∑ x, ∑ x_1, (cb (y x) (y x_1) + t * k (y x) (y x_1) + c * cb (y x) (y x_1))) / 2
    gcongr with i _ j _; /-> i : Fin 34;  a✝¹ : i ∈ Finset.univ;  j : Fin 34;  a✝ : j ∈ Finset.univ  ⊢ cb (x i) (x j) ≤ cb (y i) (y j) + t * k (y i) (y j) + c * cb (y i) (y j) -/ linarith [(abs_le.1 (h1 i j)).2]
  have b : ne' cb y + t * ne' k y ≤ ne' cb x + c * ne' cb y := by
    simp only [ne', Finset.mul_sum, ← Finset.sum_add_distrib]
    --> ⊢ ∑ x, ∑ x_1, (Zn x_1 * cb (y x) (Rn x_1) + t * (Zn x_1 * k (y x) (Rn x_1))) ≤ ∑ x_1, ∑ x_2, (Zn x_2 * cb (x x_1) (Rn x_2) + c * (Zn x_2 * cb (y x_1) (Rn x_2)))
    refine Finset.sum_le_sum fun i _ => Finset.sum_le_sum fun j _ => ?_
    --> i : Fin 34;  x✝¹ : i ∈ Finset.univ;  j : Fin 11;  x✝ : j ∈ Finset.univ
    --> ⊢ Zn j * cb (y i) (Rn j) + t * (Zn j * k (y i) (Rn j)) ≤ Zn j * cb (x i) (Rn j) + c * (Zn j * cb (y i) (Rn j))
    nlinarith [(abs_le.1 (h2 i j)).1, Zn0 j]
  unfold pot; /-> ⊢ ee cb x - ne' cb x ≤ ee cb y - ne' cb y + t * (ee k y - ne' k y) + c * (ee cb y + ne' cb y) -/ linarith

lemma virial0 {E} (L : Low E) {g : Space → Space} (gs : ContDiff ℝ ∞ g) {D : Space → Space →L[ℝ] Space} (gd : ∀ x, HasFDerivAt g (D x) x)
    (Ds : ∀ x v w, ⟪D x v, w⟫ = ⟪v, D x w⟫) (b : ℝ → Space → Space) (bc : ∀ x, ContinuousAt (fun p : ℝ × Space => b p.1 p.2) (0, x))
    {K} (hK : IsCompact K) (o : ∀ x ∉ K, g x = 0 ∧ D x = 0 ∧ ∀ t, b t x = 0) (gn : ∀ n, g (Rn n) = 0)
    (hm : ∀ᶠ t : ℝ in 𝓝 0, ∃ m : Space → ℝ, ContDiff ℝ ∞ m ∧ (∀ x, (ContinuousLinearMap.id ℝ Space + t • D x).det = m x ^ 2) ∧ ∀ x, HasFDerivAt m ((m x * t) • innerSL ℝ (b t x)) x) :
    Sm E fun ψ x => ∑ i, ⟪gr ψ x i, D (x i) (gr ψ x i) + ψ x • b 0 (x i)⟫ + pot (vk g) x * ψ x ^ 2 := by
  intro η' hη
  --> η' : ℝ;  hη : η' > 0
  --> ⊢ ∃ t > 0, ∀ (ψ : Cf → ℝ), Tst ψ → Pauli 17 ψ → Integrable ((fun ψ x => …) ψ) volume ∧ 0 ≤ (∫ (x : Cf), en E ψ x) + t * ((∫ (x : Cf), (fun ψ x => ∑ i, ⟪gr ψ x i, (D (x i)) (gr ψ x i) + ψ x • b 0 (x i)⟫ + pot (vk g) x * ψ x ^ 2) ψ x) + η' * ∫ (x : Cf), nn ψ x)
  obtain ⟨η, rfl⟩ : ∃ η, η' = 6 * η := ⟨η' / 6, by ring⟩
  --> ⊢ ∃ t > 0, ∀ (ψ : Cf → ℝ), Tst ψ → Pauli 17 ψ → … ∧ 0 ≤ (∫ (x : Cf), en E ψ x) + t * (… + 6 * η * ∫ (x : Cf), nn ψ x)
  have η0 : 0 < η := by linarith
  have gc := gs.continuous
  --> gc : Continuous g
  have Dc : Continuous D := (gs.continuous_fderiv (by simp)).congr fun x => (gd x).fderiv
  have b0 : Continuous (b 0) := continuous_iff_continuousAt.2 fun x => (bc x).comp (f := fun x => ((0:ℝ), x)) (by fun_prop)
  obtain ⟨M, hM⟩ := (Dc.prodMk b0).bounded_above_of_compact_support (HasCompactSupport.intro hK fun x hx => by simp [o x hx])
  --> M : ℝ;  hM : ∀ (x : Space), ‖(D x, b 0 x)‖ ≤ M
  have M1 x : ‖D x‖ ≤ M := (norm_prod_le_iff.1 (hM x)).1
  have M2 x : ‖b 0 x‖ ≤ M := (norm_prod_le_iff.1 (hM x)).2
  have M0 := (norm_nonneg _).trans (M2 0)
  --> M0 : 0 ≤ M
  have u1 := unif hK (fun t x => D x - D (x + t • g x)) (fun x => by fun_prop) (by simp) (fun t x hx => by simp [o x hx]) η0
  --> u1 : ∀ᶠ (t : ℝ) in 𝓝 0, ∀ (x : Space), ‖D x - D (x + t • g x)‖ ≤ η
  have u2 := unif hK (fun t x => b t x - b 0 (x + t • g x)) (fun x => (bc x).sub (b0.comp (by fun_prop)).continuousAt) (by simp) (fun t x hx => by simp [o x hx]) η0
  --> u2 : ∀ᶠ (t : ℝ) in 𝓝 0, ∀ (x : Space), ‖b t x - b 0 (x + t • g x)‖ ≤ η
  have u3 := unif hK (fun t x => (D (x + t • g x)).comp (ContinuousLinearMap.id ℝ Space + t • D x) - D x) (fun x => Continuous.continuousAt (by fun_prop)) (by intro x; ext; simp) (fun t x hx => by ext; simp [o x hx]) η0
  --> u3 : ∀ᶠ (t : ℝ) in 𝓝 0, ∀ (x : Space), ‖D (x + t • g x) ∘SL (ContinuousLinearMap.id ℝ Space + t • D x) - D x‖ ≤ η
  have u (c : ℝ) {e : ℝ} (h : 0 < e) : ∀ᶠ t in 𝓝 0, t * c < e := (continuous_id.mul continuous_const).continuousAt.eventually (gt_mem_nhds (by simpa using h))
  obtain ⟨t, t0, u1, u2, u3, ⟨m, ms, md, mf⟩, t1, t2, t3⟩ := (u1.and <| u2.and <| u3.and <| hm.and <| (u M (e := 1/4) (by norm_num)).and <| (u (12 * M ^ 2) η0).and (u ((M + η) ^ 2) η0)).exists_gt
  --> t : ℝ;  t0 : 0 < t;  u1 : ∀ (x : Space), ‖D x - D (x + t • g x)‖ ≤ η
  --> u2 : ∀ (x : Space), ‖b t x - b 0 (x + t • g x)‖ ≤ η
  --> u3 : ∀ (x : Space), ‖D (x + t • g x) ∘SL (ContinuousLinearMap.id ℝ Space + t • D x) - D x‖ ≤ η
  --> m : Space → ℝ;  ms : ContDiff ℝ ∞ m
  --> md : ∀ (x : Space), (ContinuousLinearMap.id ℝ Space + t • D x).det = m x ^ 2
  --> mf : ∀ (x : Space), HasFDerivAt m ((m x * t) • (innerSL ℝ) (b t x)) x;  t1 : t * M < 1 / 4
  --> t2 : t * (12 * M ^ 2) < η;  t3 : t * (M + η) ^ 2 < η
  have ap : ApproximatesLinearOn (fun x => x + t • g x) (ContinuousLinearEquiv.refl ℝ Space : Space →L[ℝ] Space) Set.univ (1/4) := by
    intro x _ y _
    --> x : Space;  a✝¹ : x ∈ Set.univ;  y : Space;  a✝ : y ∈ Set.univ
    --> ⊢ ‖(fun x => x + t • g x) x - (fun x => x + t • g x) y - ↑… (x - y)‖ ≤ ↑(1 / 4) * ‖x - y‖
    rw [show x + t • g x - (y + t • g y) - (ContinuousLinearEquiv.refl ℝ Space : Space →L[ℝ] Space) (x - y) = t • (g x - g y) by simp; /-> ⊢ x + t • g x - (y + t • g y) - (x - y) = t • (g x - g y) -/ module,
      norm_smul, Real.norm_of_nonneg t0.le]
    --> ⊢ t * ‖g x - g y‖ ≤ ↑(1 / 4) * ‖x - y‖
    push_cast; /-> ⊢ t * ‖g x - g y‖ ≤ 1 / 4 * ‖x - y‖ -/ nlinarith [lipb gd M1 x y, norm_nonneg (x - y)]
  obtain ⟨Φ, hΦ⟩ : ∃ Φ : Space ≃ₜ Space, ∀ x, Φ x = x + t • g x := ⟨ap.toHomeomorph _ (.inr (by simp; norm_num)), fun _ => rfl⟩
  have Φd x : HasFDerivAt Φ (ContinuousLinearMap.id ℝ Space + t • D x) x := by
    rw [funext hΦ]; /-> ⊢ HasFDerivAt (fun x => x + t • g x) (ContinuousLinearMap.id ℝ Space + t • D x) x -/ exact (hasFDerivAt_id x).add ((gd x).const_smul t)
  have Φs : ContDiff ℝ ∞ Φ := by rw [funext hΦ]; /-> ⊢ ContDiff ℝ ∞ fun x => x + t • g x -/ fun_prop
  simp only [← hΦ] at u1 u2 u3
  --> u1 : ∀ (x : Space), ‖D x - D (Φ x)‖ ≤ η;  u2 : ∀ (x : Space), ‖b t x - b 0 (Φ x)‖ ≤ η
  --> u3 : ∀ (x : Space), ‖D (Φ x) ∘SL (ContinuousLinearMap.id ℝ Space + t • D x) - D x‖ ≤ η
  have C (x y) : |cb x y - cb (Φ x) (Φ y) - t * vk g (Φ x) (Φ y)| ≤ t * (6 * η) * cb (Φ x) (Φ y) := by
    refine tay2 t0 M0 η0 t1 t2 (by simp only [hΦ]; module) (lipb gd M1 x y) ?_
    --> ⊢ ‖g (Φ x) - g (Φ y) - (g x - g y)‖ ≤ η * ‖x - y‖
    rw [sub_sub_sub_comm]
    --> ⊢ ‖g (Φ x) - g x - (g (Φ y) - g y)‖ ≤ η * ‖x - y‖
    exact lipb (f := fun x => g (Φ x) - g x) (fun x => ((gd _).comp x (Φd x)).sub (gd x)) u3 x y
  refine ⟨t, t0, fun ψ h P => ?_⟩
  --> ψ : Cf → ℝ;  h : Tst ψ;  P : Pauli 17 ψ
  have I : Integrable fun x => ∑ i, ⟪gr ψ x i, D (x i) (gr ψ x i) + ψ x • b 0 (x i)⟫ + pot (vk g) x * ψ x ^ 2 :=
    (h.int (by have := h.g; have := h.c; fun_prop) (by simp +contextual)).add (h.ip ⟨by unfold vk; fun_prop, M, fun x y => inb (lipb gd M1 x y)⟩)
  let χ (x : Cf) := (∏ i, m (x i)) * ψ fun i => Φ (x i)
  have hχ : Tst χ := ⟨(contDiff_prod fun i _ => by fun_prop).mul (h.s.comp (contDiff_pi.2 fun i => Φs.comp (by fun_prop))),
    (h.k.comp_homeomorph (Homeomorph.piCongrRight fun _ => Φ)).mul_left⟩
  have Pχ : Pauli 17 χ := fun i j a c x => by
    --> i j : Fin 34;  a : i ≠ j;  c : ↑i < 17 ↔ ↑j < 17;  x : Fin 34 → Space
    --> ⊢ χ (x ∘ ⇑(Equiv.swap i j)) = -χ x
    have := P i j a c fun i => Φ (x i)
    --> this : ψ ((fun i => Φ (x i)) ∘ ⇑(Equiv.swap i j)) = -ψ fun i => Φ (x i)
    simp only [χ, comp_def] at this ⊢
    --> this : (ψ fun x_1 => Φ (x ((Equiv.swap i j) x_1))) = -ψ fun i => Φ (x i)
    --> ⊢ ((∏ x_1, m (x ((Equiv.swap i j) x_1))) * ψ fun i_1 => Φ (x ((Equiv.swap i j) i_1))) = -((∏ i, m (x i)) * ψ fun i => Φ (x i))
    rw [this, Equiv.prod_comp (Equiv.swap i j) fun i => m (x i)]; /-> ⊢ ((∏ i, m (x i)) * -ψ fun i => Φ (x i)) = -((∏ i, m (x i)) * ψ fun i => Φ (x i)) -/ ring
  refine ⟨I, (L χ hχ Pχ).trans ((hI (hχ.ien E).1).le (chg Φ Φd md ((hI (h.ien E).1).add (((hI I).add ((hI h.inn.1).mul _)).mul t))) fun x => ?_)⟩
  --> x : Cf
  --> ⊢ en E χ x ≤ (∏ i, m (x i)) ^ 2 * ((en E ψ fun i => Φ (x i)) + t * (∑ i, ⟪gr ψ (fun i => Φ (x i)) i, (D ((fun i => Φ (x i)) i)) (gr ψ (fun i => Φ (x i)) i) + (ψ fun i => Φ (x i)) • b 0 ((fun i => Φ (x i)) i)⟫ + (pot (vk g) fun i => Φ (x i)) * (ψ fun i => Φ (x i)) ^ 2 + 6 * η * nn ψ fun i => Φ (x i)))
  set y : Cf := fun i => Φ (x i)
  --> ⊢ en E χ x ≤ (∏ i, m (x i)) ^ 2 * (en E ψ y + t * (∑ i, ⟪gr ψ y i, (D (y i)) (gr ψ y i) + ψ y • b 0 (y i)⟫ + pot (vk g) y * ψ y ^ 2 + 6 * η * nn ψ y))
  have G i : gr χ x i = (∏ i, m (x i)) • (gr ψ y i + t • (D (x i) (gr ψ y i) + ψ y • b t (x i))) := by
    refine hχ.gr_eq (((mf (x i)).mul_const (∏ j : Fin 33, m (x (i.succAbove j)))).fun_mul ((h.sl y i _).comp (x i) (Φd _))) (fun z => ?_) fun w => ?_
    --> z : Space
    --> ⊢ χ (update x i z) = (m z * ∏ j, m (x (i.succAbove j))) * ((fun y_1 => ψ (update y i y_1)) ∘ ⇑Φ) z
    · simp only [χ]; rw [Fin.prod_univ_succAbove _ i, show (fun j => Φ (update x i z j)) = update y i (Φ z) from comp_update Φ x i z]; /-> ⊢ (m (update x i z i) * ∏ i_1, m (update x i z (i.succAbove i_1))) * ψ (update y i (Φ z)) = … -/ simp
    --> w : Space
    --> ⊢ ((m (x i) * ∏ j, m (x (i.succAbove j))) • (innerSL ℝ) (gr ψ (update y i (Φ (x i))) i) ∘SL (ContinuousLinearMap.id ℝ Space + t • D (x i)) + ((fun y_1 => ψ (update y i y_1)) ∘ ⇑Φ) (x i) • (∏ j, m (x (i.succAbove j))) • (m (x i) * t) • (innerSL ℝ) (b t (x i))) w = ⟪…, w⟫
    · have : update y i (Φ (x i)) = y := update_eq_self i y
      rw [Fin.prod_univ_succAbove _ i]
      --> ⊢ … = ⟪(m (x i) * ∏ i_1, m (x (i.succAbove i_1))) • …, w⟫
      simp [this, inner_add_left, real_inner_smul_left, inner_add_right, real_inner_smul_right, Ds]; /-> ⊢ … * ⟪gr ψ y i, w⟫ + (m (x i) * ∏ j, m (x (i.succAbove j))) * (t * ⟪gr ψ y i, (D (x i)) w⟫) + ψ y * ((∏ j, m (x (i.succAbove j))) * (m (x i) * t * ⟪b t (x i), w⟫)) = (m (x i) * ∏ j, m (x (i.succAbove j))) * ⟪gr ψ y i, w⟫ + ((m (x i) * ∏ j, m (x (i.succAbove j))) * (t * ⟪gr ψ y i, (D (x i)) w⟫) + (m (x i) * ∏ j, m (x (i.succAbove j))) * (t * (ψ y * ⟪b t (x i), w⟫))) -/ ring
  have k := Finset.sum_le_sum (s := Finset.univ) fun i _ => kinb (K := D (x i) (gr ψ y i) + ψ y • b t (x i)) t0 η0 t3 (opb (M1 (y i)) (M2 (y i)) (gr ψ y i) (ψ y))
    (le_of_eq_of_le (by congr 1; simp [y]; module) (opb (u1 (x i)) (u2 (x i)) (gr ψ y i) (ψ y)))
  --> k : ∑ i, ‖gr ψ y i + t • ((D (x i)) (gr ψ y i) + ψ y • b t (x i))‖ ^ 2 / 2 ≤ ∑ i, (‖gr ψ y i‖ ^ 2 / 2 + t * ⟪gr ψ y i, (D (y i)) (gr ψ y i) + ψ y • b 0 (y i)⟫ + t * (6 * η) * (‖gr ψ y i‖ ^ 2 / 2 + ψ y ^ 2 / 2))
  simp only [Finset.sum_add_distrib, ← Finset.mul_sum, Finset.sum_const, Finset.card_univ, Fintype.card_fin, nsmul_eq_mul, Nat.cast_ofNat] at k
  --> k : … ≤ ∑ x, ‖gr ψ y x‖ ^ 2 / 2 + t * ∑ i, … + t * (6 * η) * (∑ x, ‖gr ψ y x‖ ^ 2 / 2 + 34 * (ψ y ^ 2 / 2))
  have p := potb (k := vk g) (x := x) (y := y) (fun i j => C _ _) fun i j => by
    --> i : Fin 34;  j : Fin 11
    --> ⊢ |cb (x i) (Rn j) - cb (y i) (Rn j) - t * vk g (y i) (Rn j)| ≤ t * (6 * η) * cb (y i) (Rn j)
    have := C (x i) (Rn j); /-> this : |cb (x i) (Rn j) - cb (Φ (x i)) (Φ (Rn j)) - t * vk g (Φ (x i)) (Φ (Rn j))| ≤ t * (6 * η) * cb (Φ (x i)) (Φ (Rn j)) -/ rwa [show Φ (Rn j) = Rn j by simp [hΦ, gn]] at this
  --> p : pot cb x ≤ pot cb y + t * pot (vk g) y + t * (6 * η) * (ee cb y + ne' cb y)
  simp only [en, nn, kin, G, norm_smul, mul_pow, Real.norm_eq_abs, sq_abs, mul_div_assoc, ← Finset.mul_sum]
  --> ⊢ (∏ i, m (x i)) ^ 2 * ∑ i, ‖gr ψ y i + t • ((D (x i)) (gr ψ y i) + ψ y • b t (x i))‖ ^ 2 / 2 + (pot cb x - E) * χ x ^ 2 ≤ (∏ i, m (x i)) ^ 2 * (∑ i, ‖gr ψ y i‖ ^ 2 / 2 + (pot cb y - E) * ψ y ^ 2 + t * (… + 6 * η * (∑ i, ‖gr ψ y i‖ ^ 2 / 2 + (ee cb y + ne' cb y + 17) * ψ y ^ 2)))
  rw [show χ x = (∏ i, m (x i)) * ψ y from rfl]
  --> ⊢ … + (pot cb x - E) * ((∏ i, m (x i)) * ψ y) ^ 2 ≤ …
  linear_combination (∏ i, m (x i)) ^ 2 * (k + ψ y ^ 2 * p)

def ss (x : Space) : ℝ := ‖x - pO‖ ^ 2
@[fun_prop] lemma ss_s : ContDiff ℝ ∞ ss := (contDiff_id.sub contDiff_const).norm_sq ℝ
@[fun_prop] lemma ss_c : Continuous ss := ss_s.continuous
lemma ss_d (x) : HasFDerivAt ss ((2:ℝ) • innerSL ℝ (x - pO)) x :=
  ((hasFDerivAt_id x).sub_const pO).norm_sq.congr_fderiv (by ext; /-> ⊢ (2 • (innerSL ℝ) (id x - pO) ∘SL ContinuousLinearMap.id ℝ Space) x✝ = (2 • (innerSL ℝ) (x - pO)) x✝ -/ simp)
lemma det3 (A : Space →L[ℝ] Space) (a c : ℝ) (y : Space) (h : ∀ v, A v = a • v + (c * ⟪y, v⟫) • y) : A.det = a ^ 2 * (a + c * ‖y‖ ^ 2) := by
  rw [ContinuousLinearMap.det, ← LinearMap.det_toMatrix (EuclideanSpace.basisFun (Fin 3) ℝ).toBasis, Matrix.det_fin_three, n3]
  simp [LinearMap.toMatrix_apply, h, in3]; ring
lemma virial {E} (L : Low E) {G G1 G2 : ℝ → ℝ} (s0 : ContDiff ℝ ∞ G) (s1 : ContDiff ℝ ∞ G1) (c2 : Continuous G2)
    (d0 : ∀ s, HasDerivAt G (G1 s) s) (d1 : ∀ s, HasDerivAt G1 (G2 s) s) (o : ∀ s, 9 ≤ s → G s = 0 ∧ G1 s = 0 ∧ G2 s = 0)
    (gn : ∀ n, G (ss (Rn n)) • (Rn n - pO) = 0) :
    Sm E fun ψ x => ∑ i, (G (ss (x i)) * ‖gr ψ x i‖ ^ 2 + 2 * G1 (ss (x i)) * ⟪x i - pO, gr ψ x i⟫ ^ 2 + (5 * G1 (ss (x i)) + 2 * ss (x i) * G2 (ss (x i))) * ψ x * ⟪x i - pO, gr ψ x i⟫)
      + pot (vk fun x => G (ss x) • (x - pO)) x * ψ x ^ 2 := by
  have c0 := s0.continuous; have c1 := s1.continuous
  --> c0 : Continuous G;  c1 : Continuous G1
  let D x : Space →L[ℝ] Space := G (ss x) • ContinuousLinearMap.id ℝ Space + (G1 (ss x) • (2:ℝ) • innerSL ℝ (x - pO)).smulRight (x - pO)
  have De x v : D x v = G (ss x) • v + (G1 (ss x) * (2 * ⟪x - pO, v⟫)) • (x - pO) := rfl
  let b (t : ℝ) x : Space := (2 * G1 (ss x) / (1 + t * G (ss x)) + (3 * G1 (ss x) + 2 * ss x * G2 (ss x)) / (1 + t * (G (ss x) + 2 * ss x * G1 (ss x)))) • (x - pO)
  have hK := isCompact_closedBall pO 3
  --> hK : IsCompact (Metric.closedBall pO 3)
  have O x (hx : x ∉ Metric.closedBall pO 3) := o (ss x) (by simp [dist_eq_norm] at hx; unfold ss; /-> x : Space;  hx : 3 < ‖x - pO‖  ⊢ 9 ≤ ‖x - pO‖ ^ 2 -/ nlinarith)
  --> O : ∀ x ∉ Metric.closedBall pO 3, G (ss x) = 0 ∧ G1 (ss x) = 0 ∧ G2 (ss x) = 0
  have := virial0 L (g := fun x => G (ss x) • (x - pO)) (by fun_prop) (D := D)
    (fun x => ((d0 _).comp_hasFDerivAt x (ss_d x)).smul ((hasFDerivAt_id x).sub_const pO))
    (fun x v w => by simp [De, in3]; ring) b (fun x => by simp only [b]; fun_prop (disch := simp)) hK (fun x hx => ⟨by simp [O x hx], by ext; simp [De, O x hx], by simp [b, O x hx]⟩) gn ?_
  --> this : Sm E fun ψ x => ∑ i, ⟪gr ψ x i, (D (x i)) (gr ψ x i) + ψ x • b 0 (x i)⟫ + pot (vk fun x => G (ss x) • (x - pO)) x * ψ x ^ 2
  · convert this using 4 with ψ x
    --> ψ : Cf → ℝ;  x : Cf  ⊢ … = ∑ i, ⟪gr ψ x i, (D (x i)) (gr ψ x i) + ψ x • b 0 (x i)⟫
    refine Finset.sum_congr rfl fun i _ => ?_
    --> i : Fin 34;  x✝ : i ∈ Finset.univ
    --> ⊢ G (ss (x i)) * ‖gr ψ x i‖ ^ 2 + 2 * G1 (ss (x i)) * ⟪x i - pO, gr ψ x i⟫ ^ 2 + (5 * G1 (ss (x i)) + 2 * ss (x i) * G2 (ss (x i))) * ψ x * ⟪x i - pO, gr ψ x i⟫ = ⟪gr ψ x i, (D (x i)) (gr ψ x i) + ψ x • b 0 (x i)⟫
    rw [n3]; simp only [in3, De, b]; simp; ring
  --> ⊢ ∀ᶠ (t : ℝ) in 𝓝 0, ∃ m, ContDiff ℝ ∞ m ∧ (∀ (x : Space), (ContinuousLinearMap.id ℝ Space + t • D x).det = m x ^ 2) ∧ ∀ (x : Space), HasFDerivAt m ((m x * t) • (innerSL ℝ) (b t x)) x
  filter_upwards [unif hK (fun t x => t * G (ss x)) (fun x => by fun_prop) (by simp) (fun t x hx => by simp [O x hx]) one_half_pos,
    unif hK (fun t x => t * (G (ss x) + 2 * ss x * G1 (ss x))) (fun x => by fun_prop) (by simp) (fun t x hx => by simp [O x hx]) one_half_pos] with t h1 h2
  --> t : ℝ;  h1 : ∀ (x : Space), ‖t * G (ss x)‖ ≤ 1 / 2
  --> h2 : ∀ (x : Space), ‖t * (G (ss x) + 2 * ss x * G1 (ss x))‖ ≤ 1 / 2
  have p1 x : 0 < 1 + t * G (ss x) := by linarith [(abs_le.1 (h1 x)).1]
  have p2 x : 0 < 1 + t * (G (ss x) + 2 * ss x * G1 (ss x)) := by linarith [(abs_le.1 (h2 x)).1]
  refine ⟨fun x => (1 + t * G (ss x)) * √(1 + t * (G (ss x) + 2 * ss x * G1 (ss x))), ContDiff.mul (by fun_prop) (ContDiff.sqrt (by fun_prop) fun x => (p2 x).ne'), fun x => ?_, fun x => ?_⟩
  --> x : Space  ⊢ … = (fun x => (1 + t * G (ss x)) * √(1 + t * (G (ss x) + 2 * ss x * G1 (ss x)))) x ^ 2
  · rw [det3 _ (1 + t * G (ss x)) (2 * t * G1 (ss x)) (x - pO) fun v => by change v + t • D x v = _; rw [De]; module, mul_pow, Real.sq_sqrt (p2 x).le]
    --> ⊢ (1 + t * G (ss x)) ^ 2 * (1 + t * G (ss x) + 2 * t * G1 (ss x) * ‖x - pO‖ ^ 2) = (1 + t * G (ss x)) ^ 2 * …
    unfold ss; /-> ⊢ (1 + t * G (‖x - pO‖ ^ 2)) ^ 2 * (1 + t * G (‖x - pO‖ ^ 2) + 2 * t * G1 (‖x - pO‖ ^ 2) * ‖x - pO‖ ^ 2) = (1 + t * G (‖x - pO‖ ^ 2)) ^ 2 * (1 + t * (G (‖x - pO‖ ^ 2) + 2 * ‖x - pO‖ ^ 2 * G1 (‖x - pO‖ ^ 2))) -/ ring
  --> x : Space
  --> ⊢ HasFDerivAt (fun x => (1 + t * G (ss x)) * √(1 + t * (G (ss x) + 2 * ss x * G1 (ss x)))) (((fun x => (1 + t * G (ss x)) * √(1 + t * (G (ss x) + 2 * ss x * G1 (ss x)))) x * t) • (innerSL ℝ) (b t x)) x
  · have a := (((d0 (ss x)).const_mul t).const_add 1).fun_mul (((((d0 (ss x)).fun_add (((hasDerivAt_id' (ss x)).const_mul 2).fun_mul (d1 _))).const_mul t).const_add 1).sqrt (p2 x).ne')
    --> a : HasDerivAt (fun i => (1 + t * G i) * √(1 + t * (G i + 2 * i * G1 i))) (t * G1 (ss x) * √(1 + t * (G (ss x) + 2 * ss x * G1 (ss x))) + (1 + t * G (ss x)) * (t * (G1 (ss x) + (2 * 1 * G1 (ss x) + 2 * ss x * G2 (ss x))) / (2 * √(1 + t * (G (ss x) + 2 * ss x * G1 (ss x)))))) (ss x)
    refine (a.comp_hasFDerivAt x (ss_d x)).congr_fderiv ?_
    --> ⊢ (t * G1 (ss x) * … + (1 + t * G (ss x)) * (t * (G1 (ss x) + (2 * 1 * G1 (ss x) + 2 * ss x * G2 (ss x))) / (2 * …))) • 2 • (innerSL ℝ) (x - pO) = ((fun x => (1 + t * G (ss x)) * √(1 + t * (G (ss x) + 2 * ss x * G1 (ss x)))) x * t) • (innerSL ℝ) (b t x)
    ext v
    --> v : Space  ⊢ (… • 2 • (innerSL ℝ) (x - pO)) v = (… • (innerSL ℝ) (b t x)) v
    simp only [b, ContinuousLinearMap.smul_apply, innerSL_apply_apply, real_inner_smul_left, smul_eq_mul]
    --> ⊢ … * (2 * ⟪x - pO, v⟫) = … * t * ((2 * G1 (ss x) / (1 + t * G (ss x)) + (3 * G1 (ss x) + 2 * ss x * G2 (ss x)) / (1 + t * (G (ss x) + 2 * ss x * G1 (ss x)))) * ⟪x - pO, v⟫)
    have q := Real.sq_sqrt (p2 x).le; have q0 := Real.sqrt_pos.2 (p2 x); have := p1 x
    --> q : √(1 + t * (G (ss x) + 2 * ss x * G1 (ss x))) ^ 2 = 1 + t * (G (ss x) + 2 * ss x * G1 (ss x))
    --> q0 : 0 < √(1 + t * (G (ss x) + 2 * ss x * G1 (ss x)));  this : 0 < 1 + t * G (ss x)
    generalize √(1 + t * (G (ss x) + 2 * ss x * G1 (ss x))) = w at q q0
    --> w : ℝ;  q : w ^ 2 = 1 + t * (G (ss x) + 2 * ss x * G1 (ss x));  q0 : 0 < w
    --> ⊢ (t * G1 (ss x) * w + (1 + t * G (ss x)) * (… / (2 * w))) * (2 * ⟪x - pO, v⟫) = (1 + t * G (ss x)) * w * t * …
    rw [← q]; generalize 1 + t * G (ss x) = z at this; field_simp; /-> z : ℝ;  this : 0 < z  ⊢ t * (G1 (ss x) * w ^ 2 * 2 + z * (G1 (ss x) + 2 * (G1 (ss x) + ss x * G2 (ss x)))) * ⟪x - pO, v⟫ = t * ⟪x - pO, v⟫ * (G1 (ss x) * w ^ 2 * 2 + z * (G1 (ss x) * 3 + 2 * ss x * G2 (ss x))) -/ ring
end
noncomputable section
open MeasureTheory Filter Topology Function
open scoped RealInnerProductSpace ContDiff
set_option maxHeartbeats 1000000
variable {ψ : Cf → ℝ}
lemma Tst.perm (h : Tst ψ) (σ : Equiv.Perm (Fin 34)) (c : ℝ) : Tst fun x => c * ψ (x ∘ σ) :=
  ⟨contDiff_const.mul (h.s.comp (contDiff_pi.2 fun i => contDiff_apply ℝ Space (σ i))),
    (h.k.comp_homeomorph (Homeomorph.piCongrLeft (Y := fun _ => Space) σ).symm).mul_left⟩
lemma en_perm (h : Tst ψ) (σ : Equiv.Perm (Fin 34)) {c : ℝ} (hc : c ^ 2 = 1) (E x) : en E (fun x => c * ψ (x ∘ σ)) x = en E ψ (x ∘ σ) := by
  have G i : gr (fun x => c * ψ (x ∘ σ)) x (σ i) = c • gr ψ (x ∘ σ) i := by
    refine (h.perm σ c).gr_eq ((h.sl (x ∘ σ) i _).const_mul c) (fun y => by rw [update_comp_equiv]; simp) fun w => ?_
    --> w : Space  ⊢ (c • (innerSL ℝ) (gr ψ (update (x ∘ ⇑σ) i (x (σ i))) i)) w = ⟪c • gr ψ (x ∘ ⇑σ) i, w⟫
    rw [show update (x ∘ σ) i (x (σ i)) = x ∘ σ from update_eq_self i (x ∘ σ)]; /-> ⊢ (c • (innerSL ℝ) (gr ψ (x ∘ ⇑σ) i)) w = ⟪c • gr ψ (x ∘ ⇑σ) i, w⟫ -/ simp [real_inner_smul_left]
  have p : pot cb (x ∘ σ) = pot cb x := by
    unfold pot ee ne'; congr 1
    --> ⊢ (∑ i, ∑ j, cb ((x ∘ ⇑σ) i) ((x ∘ ⇑σ) j)) / 2 = (∑ i, ∑ j, cb (x i) (x j)) / 2
    · congr 1; /-> ⊢ ∑ i, ∑ j, cb ((x ∘ ⇑σ) i) ((x ∘ ⇑σ) j) = ∑ i, ∑ j, cb (x i) (x j) -/ exact Fintype.sum_equiv σ _ _ fun i => Fintype.sum_equiv σ _ _ fun j => rfl
    --> ⊢ ∑ i, ∑ n, Zn n * cb ((x ∘ ⇑σ) i) (Rn n) = ∑ i, ∑ n, Zn n * cb (x i) (Rn n)
    · exact Fintype.sum_equiv σ _ _ fun i => rfl
  unfold en kin; rw [← Equiv.sum_comp σ]
  --> ⊢ ∑ i, ‖gr (fun x => c * ψ (x ∘ ⇑σ)) x (σ i)‖ ^ 2 / 2 + (pot cb x - E) * (fun x => c * ψ (x ∘ ⇑σ)) x ^ 2 = ∑ i, ‖gr ψ (x ∘ ⇑σ) i‖ ^ 2 / 2 + (pot cb (x ∘ ⇑σ) - E) * ψ (x ∘ ⇑σ) ^ 2
  simp [G, p, norm_smul, mul_pow, hc]
lemma en_zero {x} (h : x ∉ tsupport ψ) (E) : en E ψ x = 0 := by
  simp [en, kin, gr_zero h, image_eq_zero_of_notMem_tsupport h]
lemma antis {E} (L : Low E) (h : Tst ψ) (i : Fin 34) (B : Set Space) (hs : ∀ x ∈ tsupport ψ, x i ∉ B ∧ ∀ j ≠ i, x j ∈ B)
    (P : ∀ j k : Fin 34, j ≠ i → k ≠ i → j ≠ k → (j.val < 17 ↔ k.val < 17) → ∀ x, ψ (x ∘ Equiv.swap j k) = -ψ x) : 0 ≤ ∫ x, en E ψ x := by
  let S := Finset.univ.filter fun j : Fin 34 => (j.val < 17 ↔ i.val < 17)
  have hS j : j ∈ S ↔ (j.val < 17 ↔ i.val < 17) := by simp [S]
  clear_value S
  let c (j : Fin 34) : ℝ := if j = i then 1 else -1
  let f j (x : Cf) := c j * ψ (x ∘ Equiv.swap i j)
  have hf j : Tst (f j) := h.perm _ _
  let χ x := ∑ j ∈ S, f j x
  have hχ : Tst χ := ⟨ContDiff.sum fun j _ => (hf j).s, HasCompactSupport.intro (isCompact_iUnion fun j => (hf j).k) fun x hx =>
    Finset.sum_eq_zero fun j _ => image_eq_zero_of_notMem_tsupport fun e => hx (Set.mem_iUnion.2 ⟨j, e⟩)⟩
  have Pχ : Pauli 17 χ := by
    intro a b ab sp x
    --> a b : Fin 34;  ab : a ≠ b;  sp : ↑a < 17 ↔ ↑b < 17;  x : Fin 34 → Space
    --> ⊢ χ (x ∘ ⇑(Equiv.swap a b)) = -χ x
    wlog bi : b ≠ i generalizing a b
    --> this : ∀ (a b : Fin 34), a ≠ b → (↑a < 17 ↔ ↑b < 17) → b ≠ i → χ (x ∘ ⇑(Equiv.swap a b)) = -χ x
    --> bi : ¬b ≠ i
    · rw [Equiv.swap_comm]; /-> ⊢ χ (x ∘ ⇑(Equiv.swap b a)) = -χ x -/ exact this b a ab.symm sp.symm (by grind)
    --> bi : b ≠ i
    simp only [χ, ← Finset.sum_neg_distrib]
    --> ⊢ ∑ j ∈ S, f j (x ∘ ⇑(Equiv.swap a b)) = ∑ x_1 ∈ S, -f x_1 x
    refine Finset.sum_equiv (Equiv.swap a b) (fun j => by simp only [hS, Equiv.swap_apply_def]; grind) fun j hj => ?_
    --> j : Fin 34;  hj : j ∈ S  ⊢ f j (x ∘ ⇑(Equiv.swap a b)) = -f ((Equiv.swap a b) j) x
    rw [hS] at hj
    --> hj : ↑j < 17 ↔ ↑i < 17
    by_cases ai : a = i
    --> ai : a = i
    · subst ai
      --> hs : ∀ x ∈ tsupport ψ, x a ∉ B ∧ ∀ (j : Fin 34), j ≠ a → x j ∈ B
      --> P : ∀ (j k : Fin 34), j ≠ a → k ≠ a → …;  hS : ∀ (j : Fin 34), j ∈ S ↔ (↑j < 17 ↔ ↑a < 17)
      --> bi : b ≠ a;  hj : ↑j < 17 ↔ ↑a < 17
      by_cases ja : j = a
      --> ja : j = a
      · subst ja; /-> ab : j ≠ b;  sp : ↑j < 17 ↔ ↑b < 17;  hs : ∀ x ∈ tsupport ψ, x j ∉ B ∧ ∀ (j_1 : Fin 34), j_1 ≠ j → x j_1 ∈ B;  P : ∀ (j_1 k : Fin 34), j_1 ≠ j → k ≠ j → j_1 ≠ k → (↑j_1 < 17 ↔ ↑k < 17) → ∀ (x : Fin 34 → Space), ψ (x ∘ ⇑(Equiv.swap j_1 k)) = -ψ x;  hS : ∀ (j_1 : Fin 34), j_1 ∈ S ↔ (↑j_1 < 17 ↔ ↑j < 17);  bi : b ≠ j;  hj : ↑j < 17 ↔ ↑j < 17  ⊢ f j (x ∘ ⇑(Equiv.swap j b)) = -f ((Equiv.swap j b) j) x -/ simp [f, c, bi]
      --> ja : ¬j = a
      by_cases jb : j = b
      --> jb : j = b
      · subst jb; /-> ab : a ≠ j;  sp : ↑a < 17 ↔ ↑j < 17;  bi : j ≠ a  ⊢ f j (x ∘ ⇑(Equiv.swap a j)) = -f ((Equiv.swap a j) j) x -/ simp [f, c, bi, comp_def]
      --> jb : ¬j = b
      rw [Equiv.swap_apply_of_ne_of_ne ja jb]; simp only [f]
      --> ⊢ c j * ψ ((x ∘ ⇑(Equiv.swap a b)) ∘ ⇑(Equiv.swap a j)) = -(c j * ψ (x ∘ ⇑(Equiv.swap a j)))
      rw [← mul_neg, ← P j b ja bi jb (hj.trans sp)]
      --> ⊢ c j * ψ ((x ∘ ⇑(Equiv.swap a b)) ∘ ⇑(Equiv.swap a j)) = c j * ψ ((x ∘ ⇑(Equiv.swap a j)) ∘ ⇑(Equiv.swap j b))
      congr 2; funext k; simp only [comp]; congr 1; simp only [Equiv.swap_apply_def]; /-> k : Fin 34  ⊢ (if (if k = a then j else if k = j then a else k) = a then b else if (if k = a then j else if k = j then a else k) = b then a else if k = a then j else if k = j then a else k) = if (if k = j then b else if k = b then j else k) = a then j else if (if k = j then b else if k = b then j else k) = j then a else if k = j then b else if k = b then j else k -/ grind
    --> ai : ¬a = i
    · have : c (Equiv.swap a b j) = c j := by simp only [c, Equiv.swap_apply_def]; /-> ⊢ (if (if j = a then b else if j = b then a else j) = i then 1 else -1) = if j = i then 1 else -1 -/ grind
      simp only [f]; rw [this, ← mul_neg, ← P a b ai bi ab sp]
      --> ⊢ c j * ψ ((x ∘ ⇑(Equiv.swap a b)) ∘ ⇑(Equiv.swap i j)) = c j * ψ ((x ∘ ⇑(Equiv.swap i ((Equiv.swap a b) j))) ∘ ⇑(Equiv.swap a b))
      congr 2; funext k; simp only [comp]; congr 1
      --> k : Fin 34
      --> ⊢ (Equiv.swap a b) ((Equiv.swap i j) k) = (Equiv.swap i ((Equiv.swap a b) j)) ((Equiv.swap a b) k)
      rw [← (Equiv.swap a b).injective.swap_apply, Equiv.swap_apply_of_ne_of_ne (Ne.symm ai) bi.symm]
  have e x : en E χ x = ∑ j ∈ S, en E ψ (x ∘ Equiv.swap i j) := by
    have ev : ∀ᶠ y in 𝓝 x, ∀ j, x ∘ Equiv.swap i j ∉ tsupport ψ → f j y = 0 := by
      refine eventually_all.2 fun j => eventually_imp_distrib_left.2 fun hj => ?_
      --> j : Fin 34;  hj : x ∘ ⇑(Equiv.swap i j) ∉ tsupport ψ  ⊢ ∀ᶠ (x : Cf) in 𝓝 x, f j x = 0
      have t : Continuous fun y : Cf => y ∘ Equiv.swap i j := continuous_pi fun k => continuous_apply _
      filter_upwards [(t.tendsto x).eventually (notMem_tsupport_iff_eventuallyEq.1 hj)] with y hy
      --> y : Cf;  hy : ψ (y ∘ ⇑(Equiv.swap i j)) = 0 (y ∘ ⇑(Equiv.swap i j))  ⊢ f j y = 0
      simp [f, hy]
    by_cases H : ∃ j ∈ S, x ∘ Equiv.swap i j ∈ tsupport ψ
    --> H : ∃ j ∈ S, x ∘ ⇑(Equiv.swap i j) ∈ tsupport ψ
    · obtain ⟨j, hj, hx⟩ := H
      --> j : Fin 34;  hj : j ∈ S;  hx : x ∘ ⇑(Equiv.swap i j) ∈ tsupport ψ
      have o k (hk : k ≠ j) : x ∘ Equiv.swap i k ∉ tsupport ψ := fun e => (hs _ hx).1 (by
        --> k : Fin 34;  hk : k ≠ j;  e : x ∘ ⇑(Equiv.swap i k) ∈ tsupport ψ  ⊢ (x ∘ ⇑(Equiv.swap i j)) i ∈ B
        simpa using (hs _ e).2 (Equiv.swap i k j) (by simp only [Equiv.swap_apply_def]; /-> ⊢ (if j = i then k else if j = k then i else j) ≠ i -/ grind))
      have q : χ =ᶠ[𝓝 x] f j := ev.mono fun y hy => Finset.sum_eq_single_of_mem j hj fun k _ hk => hy k (o k hk)
      rw [Finset.sum_eq_single_of_mem j hj fun k _ hk => en_zero (o k hk) E, ← en_perm h _ (c := c j) (by simp only [c]; /-> ⊢ (if j = i then 1 else -1) ^ 2 = 1 -/ split_ifs <;> simp)]
      --> ⊢ en E χ x = en E (fun x => c j * ψ (x ∘ ⇑(Equiv.swap i j))) x
      simp only [en, kin, gr, q.fderiv_eq, q.eq_of_nhds]; /-> ⊢ ∑ x_1, ‖WithLp.toLp 2 fun k => (fderiv ℝ (f j) x) (Pi.single x_1 (EuclideanSpace.single k 1))‖ ^ 2 / 2 + (pot cb x - E) * f j x ^ 2 = ∑ i_1, ‖WithLp.toLp 2 fun k => (fderiv ℝ … x) (Pi.single i_1 (EuclideanSpace.single k 1))‖ ^ 2 / 2 + (pot cb x - E) * (c j * ψ (x ∘ ⇑(Equiv.swap i j))) ^ 2 -/ rfl
    --> H : ¬∃ j ∈ S, x ∘ ⇑(Equiv.swap i j) ∈ tsupport ψ
    · push Not at H
      --> H : ∀ j ∈ S, x ∘ ⇑(Equiv.swap i j) ∉ tsupport ψ
      rw [Finset.sum_eq_zero fun j hj => en_zero (H j hj) E]
      --> ⊢ en E χ x = 0
      exact en_zero (notMem_tsupport_iff_eventuallyEq.2 (ev.mono fun y hy => Finset.sum_eq_zero fun j hj => hy j (H j hj))) E
  have := L χ hχ Pχ
  --> this : 0 ≤ ∫ (x : Cf), en E χ x
  rw [((HI.sum S fun j => (hI (h.ien E).1).perm (Equiv.swap i j)).cg e).2, Finset.sum_const, nsmul_eq_mul] at this
  --> this : 0 ≤ ↑S.card * ∫ (x : Cf), en E ψ x
  exact nonneg_of_mul_nonneg_right this (Nat.cast_pos.2 (Finset.card_pos.2 ⟨i, by simp [hS]⟩))

lemma sqI {f : Space → ℝ} (c : Continuous f) (k : HasCompactSupport f) : Integrable fun y => f y ^ 2 :=
  Continuous.integrable_of_hasCompactSupport (by fun_prop) (k.mono (by intro x; simp))
lemma farb (R : ℝ) {η : ℝ} (h : 0 < η) : ∃ (b : Space → ℝ) (d : Space → Space) (N T : ℝ), ContDiff ℝ ∞ b ∧ HasCompactSupport b ∧ (∀ y, b y ≠ 0 → R ≤ ‖y‖) ∧
    (∀ y, HasFDerivAt b (innerSL ℝ (d y)) y) ∧ HI (fun y => b y ^ 2) N ∧ HI (fun y => ‖d y‖ ^ 2) T ∧ 0 < N ∧ T ≤ η * N := by
  obtain ⟨c, hc⟩ := exists_norm_eq Space (show (0:ℝ) ≤ 3 by norm_num)
  --> c : Space;  hc : ‖c‖ = 3
  let b : ContDiffBump c := ⟨1, 2, one_pos, one_lt_two⟩
  have bs : ContDiff ℝ ∞ b := b.contDiff
  have i1 : Integrable fun y => b y ^ 2 := sqI b.continuous b.hasCompactSupport
  have i2 : Integrable fun y => ‖fderiv ℝ b y‖ ^ 2 := sqI (bs.continuous_fderiv (by simp)).norm (b.hasCompactSupport.fderiv ℝ).norm
  have p : 0 < ∫ y, b y ^ 2 := integral_pos_of_integrable_nonneg_nonzero (x := c) (f := fun y => b y ^ 2) (by have := b.continuous; fun_prop) i1 (fun _ => sq_nonneg _) (by
    --> ⊢ ↑b c ^ 2 ≠ 0
    rw [b.one_of_mem_closedBall (Metric.mem_closedBall_self b.rIn_pos.le)]; /-> ⊢ 1 ^ 2 ≠ 0 -/ simp)
  have u (c : ℝ) (n : ℕ) {e : ℝ} (h : 0 < e) : ∀ᶠ t : ℝ in 𝓝 0, t ^ (n + 1) * c < e := ((continuous_pow _).mul continuous_const).continuousAt.eventually (gt_mem_nhds (by simpa using h))
  obtain ⟨t, t0, t1, t2⟩ := ((u R 0 one_pos).and (u (∫ y, ‖fderiv ℝ b y‖ ^ 2) 1 (mul_pos h p))).exists_gt
  --> t : ℝ;  t0 : 0 < t;  t1 : t ^ (0 + 1) * R < 1
  --> t2 : t ^ (1 + 1) * ∫ (y : Space), ‖fderiv ℝ (↑b) y‖ ^ 2 < η * ∫ (y : Space), ↑b y ^ 2
  have sc {f : Space → ℝ} (I : Integrable f) : HI (fun y => f (t • y)) ((t ^ 3)⁻¹ * ∫ y, f y) :=
    ⟨I.comp_smul t0.ne', by rw [Measure.integral_comp_smul_of_nonneg volume f t (hR := t0.le)]; /-> f : Space → ℝ;  I : Integrable f volume  ⊢ (t ^ Module.finrank ℝ Space)⁻¹ • ∫ (x : Space), f x = (t ^ 3)⁻¹ * ∫ (y : Space), f y -/ simp⟩
  refine ⟨fun y => b (t • y), fun y => t • gradient b (t • y), _, _, bs.comp (by fun_prop), b.hasCompactSupport.comp_smul t0.ne', fun y hy => ?_, fun y => ?_, sc i1,
    ((sc i2).mul (t ^ 2)).cg fun y => by simp [norm_smul, mul_pow, gradient], by positivity, by linear_combination (t ^ 3)⁻¹ * t2.le⟩
  --> y : Space;  hy : (fun y => ↑b (t • y)) y ≠ 0  ⊢ R ≤ ‖y‖
  · have : t • y ∈ Metric.ball c 2 := b.support_eq ▸ hy
    rw [mem_ball_iff_norm'] at this
    --> this : ‖c - t • y‖ < 2
    have k := norm_sub_norm_le c (t • y)
    --> k : ‖c‖ - ‖t • y‖ ≤ ‖c - t • y‖
    rw [norm_smul, Real.norm_of_nonneg t0.le] at k
    --> k : ‖c‖ - t * ‖y‖ ≤ ‖c - t • y‖
    exact le_of_mul_le_mul_left (by simp at t1; linarith) t0
  --> y : Space
  --> ⊢ HasFDerivAt (fun y => ↑b (t • y)) ((innerSL ℝ) ((fun y => t • gradient (↑b) (t • y)) y)) y
  · refine (((bs.differentiable (by simp)) _).hasFDerivAt.comp y ((hasFDerivAt_id y).const_smul t)).congr_fderiv ?_
    --> ⊢ fderiv ℝ (↑b) ((t • id) y) ∘SL (t • ContinuousLinearMap.id ℝ Space) = (innerSL ℝ) …
    ext v; /-> v : Space  ⊢ (fderiv ℝ (↑b) ((t • id) y) ∘SL …) v = ((innerSL ℝ) …) v -/ simp [gradient]
def vi (x : Cf) (i : Fin 34) : ℝ := ∑ j, cb (x i) (x j) - ∑ n, Zn n * cb (x i) (Rn n)
def ei (ψ : Cf → ℝ) (x : Cf) (i : Fin 34) : ℝ := ‖gr ψ x i‖ ^ 2 / 2 + vi x i * ψ x ^ 2
lemma Tst.iei (h : Tst ψ) (i) : Integrable fun x => ei ψ x i := by
  simp only [ei, vi, sub_mul, Finset.sum_mul, mul_assoc]
  --> ⊢ Integrable (fun x => ‖gr ψ x i‖ ^ 2 / 2 + (∑ i_1, cb (x i) (x i_1) * ψ x ^ 2 - ∑ x_1, Zn x_1 * (cb (x i) (Rn x_1) * ψ x ^ 2))) volume
  exact (h.ig i).add ((integrable_finset_sum _ fun j _ => h.he i j).sub (integrable_finset_sum _ fun j _ => (h.hn i _).1.const_mul _))
lemma rest (E ψ x i) : en E ψ x - ei ψ x i = ∑ j : Fin 33, ‖gr ψ x (i.succAbove j)‖ ^ 2 / 2 +
    ((∑ j : Fin 33, ∑ k : Fin 33, cb (x (i.succAbove j)) (x (i.succAbove k))) / 2 - ∑ j : Fin 33, ∑ n, Zn n * cb (x (i.succAbove j)) (Rn n) - E) * ψ x ^ 2 := by
  simp only [en, ei, vi, kin, pot, ee, ne', Fin.sum_univ_succAbove _ i, Finset.sum_add_distrib, cbd, fun j => cbs (x (i.succAbove j)) (x i)]; ring
lemma ion {E} (L : Low E) (h : Tst ψ) (P : Pauli 17 ψ) (i : Fin 34) (y0 : Space) :
    0 ≤ ∫ z : Fin 33 → Space, en E ψ (i.insertNth y0 z) - ei ψ (i.insertNth y0 z) i := by
  by_cases I : Integrable fun z : Fin 33 → Space => en E ψ (i.insertNth y0 z) - ei ψ (i.insertNth y0 z) i
  swap; /-> I : ¬Integrable (fun z => en E ψ (i.insertNth y0 z) - ei ψ (i.insertNth y0 z) i) volume -/ · rw [integral_undef I]
  --> I : Integrable (fun z => en E ψ (i.insertNth y0 z) - ei ψ (i.insertNth y0 z) i) volume
  obtain ⟨R1, hR1⟩ := h.k.isBounded.exists_norm_le
  --> R1 : ℝ;  hR1 : ∀ x ∈ tsupport ψ, ‖x‖ ≤ R1
  let R := max R1 ‖Rn‖
  have R0 : 0 ≤ R := le_max_of_le_right (norm_nonneg _)
  have hR x (hx : ψ x ≠ 0) j : ‖x j‖ ≤ R := le_max_of_le_left ((norm_le_pi_norm x j).trans (hR1 x (subset_tsupport _ hx)))
  have I2 : Integrable fun z : Fin 33 → Space => ψ (i.insertNth y0 z) ^ 2 := by
    refine Continuous.integrable_of_hasCompactSupport (by have := h.c; fun_prop) (HasCompactSupport.of_support_subset_isCompact (isCompact_closedBall 0 R) fun z hz => ?_)
    --> z : Fin 33 → Space;  hz : z ∈ support fun z => ψ (i.insertNth y0 z) ^ 2  ⊢ z ∈ Metric.closedBall 0 R
    rw [mem_closedBall_zero_iff, pi_norm_le_iff_of_nonneg R0]
    --> ⊢ ∀ (i : Fin 33), ‖z i‖ ≤ R
    intro j; /-> j : Fin 33  ⊢ ‖z j‖ ≤ R -/ simpa using hR (i.insertNth y0 z) (by simpa using hz) (i.succAbove j)
  have J := hI I; have J2 := hI I2
  --> J : HI (fun z => en E ψ (i.insertNth y0 z) - ei ψ (i.insertNth y0 z) i) (∫ (x : Fin 33 → Space), en E ψ (i.insertNth y0 x) - ei ψ (i.insertNth y0 x) i)
  --> J2 : HI (fun z => ψ (i.insertNth y0 z) ^ 2) (∫ (x : Fin 33 → Space), ψ (i.insertNth y0 x) ^ 2)
  have n0 : 0 ≤ ∫ z : Fin 33 → Space, ψ (i.insertNth y0 z) ^ 2 := by positivity
  generalize ∫ z : Fin 33 → Space, ψ (i.insertNth y0 z) ^ 2 = n at *
  --> n : ℝ;  J2 : HI (fun z => ψ (i.insertNth y0 z) ^ 2) n;  n0 : 0 ≤ n
  generalize ∫ z : Fin 33 → Space, en E ψ (i.insertNth y0 z) - ei ψ (i.insertNth y0 z) i = q at *
  --> q : ℝ;  J : HI (fun z => en E ψ (i.insertNth y0 z) - ei ψ (i.insertNth y0 z) i) q  ⊢ 0 ≤ q
  suffices H : ∀ η > 0, 0 ≤ q + 35 * η * n by
    --> H : ∀ η > 0, 0 ≤ q + 35 * η * n
    have t : Tendsto (fun η : ℝ => q + 35 * η * n) (𝓝 0) (𝓝 q) := Continuous.tendsto' (by fun_prop) _ _ (by simp)
    exact ge_of_tendsto (t.mono_left (nhdsWithin_le_nhds (s := Set.Ioi 0))) (eventually_nhdsWithin_of_forall H)
  intro η η0
  --> η : ℝ;  η0 : η > 0
  have η1 : 0 < 1 / η := by positivity
  obtain ⟨b, d, N, T, bs, bk, bf, bd, hN, hT, N0, TN⟩ := farb (R + 1 / η) η0
  --> b : Space → ℝ;  d : Space → Space;  N T : ℝ;  bs : ContDiff ℝ ∞ b;  bk : HasCompactSupport b
  --> bf : ∀ (y : Space), b y ≠ 0 → R + 1 / η ≤ ‖y‖
  --> bd : ∀ (y : Space), HasFDerivAt b ((innerSL ℝ) (d y)) y;  hN : HI (fun y => b y ^ 2) N
  --> hT : HI (fun y => ‖d y‖ ^ 2) T;  N0 : 0 < N;  TN : T ≤ η * N
  let χ (x : Cf) := b (x i) * ψ (update x i y0)
  have sp x (hx : χ x ≠ 0) j (hj : j ≠ i) : ‖x j‖ ≤ R := by simpa [hj] using hR _ (right_ne_zero_of_mul hx) j
  have hχ : Tst χ := by
    refine ⟨ContDiff.mul (by fun_prop) (h.s.comp (contDiff_pi.2 fun j => ?_)), HasCompactSupport.of_support_subset_isCompact (isCompact_univ_pi fun _ => IsCompact.union bk (isCompact_closedBall 0 R)) fun x hx j _ => ?_⟩
    --> j : Fin 34  ⊢ ContDiff ℝ ∞ fun x => update x i y0 j
    · by_cases e : j = i <;> simp only [update_apply, e, if_true, if_false] <;> fun_prop
    --> x : Cf;  hx : x ∈ support χ;  j : Fin 34;  x✝ : j ∈ Set.univ
    --> ⊢ x j ∈ (fun x => tsupport b ∪ Metric.closedBall 0 R) j
    · by_cases e : j = i
      --> e : j = i
      · exact .inl (e ▸ subset_tsupport _ (left_ne_zero_of_mul hx))
      --> e : ¬j = i
      · exact .inr (mem_closedBall_zero_iff.2 (sp x hx j e))
  have a := antis L hχ i {y | ‖y‖ ≤ R} (fun x hx => ⟨fun (e : ‖x i‖ ≤ R) => by
      --> x : Cf;  hx : x ∈ tsupport χ;  e : ‖x i‖ ≤ R  ⊢ False
      have : R + 1 / η ≤ ‖x i‖ := closure_minimal (t := {x : Cf | R + 1 / η ≤ ‖x i‖}) (fun x (hx : χ x ≠ 0) => bf _ (left_ne_zero_of_mul hx)) (isClosed_le (by fun_prop) (by fun_prop)) hx
      linarith, fun j hj => closure_minimal (t := {x : Cf | ‖x j‖ ≤ R}) (fun x hx => sp x hx j hj) (isClosed_le (by fun_prop) (by fun_prop)) hx⟩)
    fun j k ji ki jk s x => by
      --> j k : Fin 34;  ji : j ≠ i;  ki : k ≠ i;  jk : j ≠ k;  s : ↑j < 17 ↔ ↑k < 17;  x : Fin 34 → Space
      --> ⊢ χ (x ∘ ⇑(Equiv.swap j k)) = -χ x
      have e := Equiv.swap_apply_of_ne_of_ne ji.symm ki.symm
      --> e : (Equiv.swap j k) i = i
      simp only [χ]; rw [← mul_neg, ← P j k jk s, update_comp_equiv]; /-> ⊢ b ((x ∘ ⇑(Equiv.swap j k)) i) * ψ (update (x ∘ ⇑(Equiv.swap j k)) i y0) = b (x i) * ψ (update (x ∘ ⇑(Equiv.swap j k)) ((Equiv.symm (Equiv.swap j k)) i) y0) -/ simp [e]
  --> a : 0 ≤ ∫ (x : Cf), en E χ x
  have pr {f : Space → ℝ} {g : (Fin 33 → Space) → ℝ} {a c} (u : HI f a) (v : HI g c) : HI (fun p : Space × (Fin 33 → Space) => f p.1 * g p.2) (a * c) :=
    ⟨u.1.mul_prod v.1, by rw [← u.2, ← v.2]; /-> f : Space → ℝ;  g : (Fin 33 → Space) → ℝ;  a c : ℝ;  u : HI f a;  v : HI g c  ⊢ ∫ (x : Space × (Fin 33 → Space)), (fun p => f p.1 * g p.2) x = (∫ (x : Space), f x) * ∫ (x : Fin 33 → Space), g x -/ exact integral_prod_mul f g⟩
  obtain ⟨f1, f2⟩ := fub i (hχ.ien E).1
  --> f1 : Integrable (fun p => en E χ (i.insertNth p.1 p.2)) (volume.prod volume)
  --> f2 : ∫ (x : Cf), en E χ x = ∫ (p : Space × (Fin 33 → Space)), en E χ (i.insertNth p.1 p.2) ∂volume.prod volume
  have := HI.le (α := Space × (Fin 33 → Space)) ⟨f1, f2.symm⟩ ((pr hN J).add (pr ((hT.mul (1/2)).add (hN.mul (34 * η))) J2)) ?_
  --> this : ∫ (x : Cf), en E χ x ≤ N * q + (1 / 2 * T + 34 * η * N) * n
  · refine nonneg_of_mul_nonneg_right ?_ N0
    --> ⊢ 0 ≤ N * (q + 35 * η * n)
    nlinarith [mul_le_mul_of_nonneg_right TN n0, mul_nonneg (mul_pos η0 N0).le n0]
  --> ⊢ ∀ (x : Space × (Fin 33 → Space)), en E χ (i.insertNth x.1 x.2) ≤ b x.1 ^ 2 * (en E ψ (i.insertNth y0 x.2) - ei ψ (i.insertNth y0 x.2) i) + (1 / 2 * ‖d x.1‖ ^ 2 + 34 * η * b x.1 ^ 2) * ψ (i.insertNth y0 x.2) ^ 2
  rintro ⟨y, z⟩
  --> y : Space;  z : Fin 33 → Space
  --> ⊢ en E χ (i.insertNth (y, z).1 (y, z).2) ≤ b (y, z).1 ^ 2 * (en E ψ (i.insertNth y0 (y, z).2) - ei ψ (i.insertNth y0 (y, z).2) i) + (1 / 2 * ‖d (y, z).1‖ ^ 2 + 34 * η * b (y, z).1 ^ 2) * ψ (i.insertNth y0 (y, z).2) ^ 2
  have G1 x : gr χ x i = ψ (update x i y0) • d (x i) := hχ.gr_eq ((bd _).mul_const (ψ (update x i y0))) (by simp [χ]) (by simp [real_inner_smul_left])
  have G2 x j (hj : j ≠ i) : gr χ x j = b (x i) • gr ψ (update x i y0) j := by
    refine hχ.gr_eq ((h.sl (update x i y0) j _).const_mul (b (x i))) (fun w => by simp only [χ]; rw [update_comm hj, update_of_ne hj.symm]) fun w => ?_
    --> w : Space
    --> ⊢ (b (x i) • (innerSL ℝ) (gr ψ (update (update x i y0) j (x j)) j)) w = ⟪b (x i) • gr ψ (update x i y0) j, w⟫
    rw [update_comm hj.symm]; /-> ⊢ (b (x i) • (innerSL ℝ) (gr ψ (update (update x j (x j)) i y0) j)) w = ⟪b (x i) • gr ψ (update x i y0) j, w⟫ -/ simp [real_inner_smul_left]
  have V x : vi x i * χ x ^ 2 ≤ 34 * η * χ x ^ 2 := by
    by_cases e : χ x = 0
    --> e : χ x = 0
    · simp [e]
    --> e : ¬χ x = 0
    gcongr
    --> ⊢ vi x i ≤ 34 * η
    refine (sub_le_self _ (Finset.sum_nonneg fun _ _ => mul_nonneg (Zn0 _) (cb0 _ _))).trans ((Finset.sum_le_sum (g := fun _ => η) fun j _ => ?_).trans (by simp))
    --> j : Fin 34;  x✝ : j ∈ Finset.univ  ⊢ cb (x i) (x j) ≤ η
    by_cases hj : j = i
    --> hj : j = i
    · simp [hj, η0.le]
    --> hj : ¬j = i
    have : 1 / η ≤ ‖x i - x j‖ := by linarith [norm_sub_norm_le (x i) (x j), sp x e j hj, bf _ (left_ne_zero_of_mul e)]
    exact (one_div_le (η1.trans_le this) η0).2 this
  have r := rest E χ (i.insertNth y z) i
  --> r : en E χ (i.insertNth y z) - ei χ (i.insertNth y z) i = ∑ j, ‖gr χ (i.insertNth y z) (i.succAbove j)‖ ^ 2 / 2 + ((∑ j, ∑ k, cb (i.insertNth y z (i.succAbove j)) (i.insertNth y z (i.succAbove k))) / 2 - ∑ j, ∑ n, Zn n * cb (i.insertNth y z (i.succAbove j)) (Rn n) - E) * χ (i.insertNth y z) ^ 2
  have v := V (i.insertNth y z)
  --> v : vi (i.insertNth y z) i * χ (i.insertNth y z) ^ 2 ≤ 34 * η * χ (i.insertNth y z) ^ 2
  dsimp only; rw [rest]
  --> ⊢ en E χ (i.insertNth y z) ≤ b y ^ 2 * (∑ j, ‖gr ψ (i.insertNth y0 z) (i.succAbove j)‖ ^ 2 / 2 + ((∑ j, ∑ k, cb (i.insertNth y0 z (i.succAbove j)) (i.insertNth y0 z (i.succAbove k))) / 2 - ∑ j, ∑ n, Zn n * cb (i.insertNth y0 z (i.succAbove j)) (Rn n) - E) * ψ (i.insertNth y0 z) ^ 2) + (1 / 2 * ‖d y‖ ^ 2 + 34 * η * b y ^ 2) * ψ (i.insertNth y0 z) ^ 2
  simp only [ei, G1, G2 _ _ (Fin.succAbove_ne i _)] at r
  --> r : en E χ (i.insertNth y z) - (‖ψ (update (i.insertNth y z) i y0) • d (i.insertNth y z i)‖ ^ 2 / 2 + vi (i.insertNth y z) i * χ (i.insertNth y z) ^ 2) = ∑ x, ‖b (i.insertNth y z i) • gr ψ (update (i.insertNth y z) i y0) (i.succAbove x)‖ ^ 2 / 2 + …
  generalize en E χ (i.insertNth y z) = w at r ⊢
  --> w : ℝ
  --> r : w - (‖ψ (update (i.insertNth y z) i y0) • d (i.insertNth y z i)‖ ^ 2 / 2 + vi (i.insertNth y z) i * χ (i.insertNth y z) ^ 2) = ∑ x, ‖b (i.insertNth y z i) • gr ψ (update (i.insertNth y z) i y0) (i.succAbove x)‖ ^ 2 / 2 + ((∑ j, ∑ k, cb (i.insertNth y z (i.succAbove j)) (i.insertNth y z (i.succAbove k))) / 2 - ∑ j, ∑ n, Zn n * cb (i.insertNth y z (i.succAbove j)) (Rn n) - E) * χ (i.insertNth y z) ^ 2
  --> ⊢ w ≤ b y ^ 2 * (∑ j, ‖gr ψ (i.insertNth y0 z) (i.succAbove j)‖ ^ 2 / 2 + ((∑ j, ∑ k, cb (i.insertNth y0 z (i.succAbove j)) (i.insertNth y0 z (i.succAbove k))) / 2 - ∑ j, ∑ n, Zn n * cb (i.insertNth y0 z (i.succAbove j)) (Rn n) - E) * ψ (i.insertNth y0 z) ^ 2) + (1 / 2 * ‖d y‖ ^ 2 + 34 * η * b y ^ 2) * ψ (i.insertNth y0 z) ^ 2
  simp only [χ, Fin.update_insertNth, Fin.insertNth_apply_same, Fin.insertNth_apply_succAbove, norm_smul, mul_pow, Real.norm_eq_abs, sq_abs, mul_div_assoc, ← Finset.mul_sum] at r v ⊢
  --> r : w - (ψ (i.insertNth y0 z) ^ 2 * (‖d y‖ ^ 2 / 2) + vi (i.insertNth y z) i * (b y ^ 2 * ψ (i.insertNth y0 z) ^ 2)) = b y ^ 2 * ∑ i_1, ‖gr ψ (i.insertNth y0 z) (i.succAbove i_1)‖ ^ 2 / 2 + ((∑ x, ∑ x_1, cb (z x) (z x_1)) / 2 - ∑ x, ∑ x_1, Zn x_1 * cb (z x) (Rn x_1) - E) * (b y ^ 2 * ψ (i.insertNth y0 z) ^ 2)
  --> v : vi (i.insertNth y z) i * (b y ^ 2 * ψ (i.insertNth y0 z) ^ 2) ≤ 34 * η * (b y ^ 2 * ψ (i.insertNth y0 z) ^ 2)
  --> ⊢ w ≤ b y ^ 2 * (… + ((∑ x, ∑ x_1, cb (z x) (z x_1)) / 2 - ∑ x, ∑ x_1, Zn x_1 * cb (z x) (Rn x_1) - E) * ψ (i.insertNth y0 z) ^ 2) + …
  linarith

lemma removal {E} (L : Low E) {F : Space → ℝ} {d : Space → Space} (Fs : ContDiff ℝ ∞ F) (dc : Continuous d) (Fd : ∀ y, HasFDerivAt F (innerSL ℝ (d y)) y)
    (F0 : ∀ y, 0 ≤ F y) {M : ℝ} (M1 : ∀ y, ‖F y‖ ≤ M) (M2 : ∀ y, ‖d y‖ ≤ M) :
    Sm E fun ψ x => -∑ i, (F (x i) * ei ψ x i + ψ x * ⟪d (x i), gr ψ x i⟫ / 2) := by
  intro η η0
  --> η : ℝ;  η0 : η > 0
  --> ⊢ ∃ t > 0, ∀ (ψ : Cf → ℝ), Tst ψ → Pauli 17 ψ → Integrable ((fun ψ x => …) ψ) volume ∧ 0 ≤ (∫ (x : Cf), en E ψ x) + t * ((∫ (x : Cf), (fun ψ x => -∑ i, (F (x i) * ei ψ x i + ψ x * ⟪d (x i), gr ψ x i⟫ / 2)) ψ x) + η * ∫ (x : Cf), nn ψ x)
  have M0 := (norm_nonneg _).trans (M1 0)
  --> M0 : 0 ≤ M
  obtain ⟨t, t0, t1⟩ := exists_pos_mul_lt η0 ((34 * M) ^ 2 * (2 + |E|))
  --> t : ℝ;  t0 : 0 < t;  t1 : (34 * M) ^ 2 * (2 + |E|) * t < η
  refine ⟨2 * t, by positivity, fun ψ h P => ?_⟩
  --> ψ : Cf → ℝ;  h : Tst ψ;  P : Pauli 17 ψ  ⊢ … ∧ 0 ≤ (∫ (x : Cf), en E ψ x) + 2 * t * …
  have bm {f : Cf → ℝ} (I : Integrable f) (i : Fin 34) : Integrable fun x : Cf => F (x i) * f x :=
    I.bdd_mul (f := fun x : Cf => F (x i)) (Fs.continuous.comp (continuous_apply i)).aestronglyMeasurable (.of_forall fun x => M1 _)
  have I : Integrable fun x : Cf => -∑ i, (F (x i) * ei ψ x i + ψ x * ⟪d (x i), gr ψ x i⟫ / 2) :=
    Integrable.neg (integrable_finset_sum _ fun i _ => (bm (h.iei i) i).add (h.int (by have := h.g i; have := h.c; fun_prop) (by simp +contextual)))
  have I2 i : Integrable fun x : Cf => F (x i) * (en E ψ x - ei ψ x i) := bm ((h.ien E).1.sub (h.iei i)) i
  have p : 0 ≤ ∑ i, ∫ x : Cf, F (x i) * (en E ψ x - ei ψ x i) := Finset.sum_nonneg fun i _ => by
    --> i : Fin 34;  x✝ : i ∈ Finset.univ  ⊢ 0 ≤ ∫ (x : Cf), F (x i) * (en E ψ x - ei ψ x i)
    obtain ⟨a, b⟩ := fub i (I2 i)
    --> a : Integrable (fun p => F (i.insertNth p.1 p.2 i) * (en E ψ (i.insertNth p.1 p.2) - ei ψ (i.insertNth p.1 p.2) i)) (volume.prod volume)
    --> b : ∫ (x : Cf), F (x i) * (en E ψ x - ei ψ x i) = ∫ (p : Space × (Fin 33 → Space)), F (i.insertNth p.1 p.2 i) * (en E ψ (i.insertNth p.1 p.2) - ei ψ (i.insertNth p.1 p.2) i) ∂volume.prod volume
    rw [b, integral_prod _ a]
    --> ⊢ 0 ≤ ∫ (x : Space) (y : Fin 33 → Space), F (i.insertNth (x, y).1 (x, y).2 i) * (en E ψ (i.insertNth (x, y).1 (x, y).2) - ei ψ (i.insertNth (x, y).1 (x, y).2) i)
    refine integral_nonneg fun y => ?_
    --> y : Space
    --> ⊢ 0 y ≤ ∫ (y_1 : Fin 33 → Space), F (i.insertNth (y, y_1).1 (y, y_1).2 i) * (en E ψ (i.insertNth (y, y_1).1 (y, y_1).2) - ei ψ (i.insertNth (y, y_1).1 (y, y_1).2) i)
    simp only [Fin.insertNth_apply_same, integral_const_mul]
    --> ⊢ 0 y ≤ F y * ∫ (a : Fin 33 → Space), en E ψ (i.insertNth y a) - ei ψ (i.insertNth y a) i
    exact mul_nonneg (F0 y) (ion L h P i y)
  let χ (x : Cf) := (1 + -t * ∑ i, F (x i)) * ψ x
  have hχ : Tst χ := ⟨ContDiff.mul (by fun_prop) h.s, h.k.mul_left⟩
  have Pχ : Pauli 17 χ := fun i j a c x => by
    --> i j : Fin 34;  a : i ≠ j;  c : ↑i < 17 ↔ ↑j < 17;  x : Fin 34 → Space
    --> ⊢ χ (x ∘ ⇑(Equiv.swap i j)) = -χ x
    simp only [χ, P i j a c, comp_apply]; rw [Equiv.sum_comp (Equiv.swap i j) fun i => F (x i)]; /-> ⊢ (1 + -t * ∑ i, F (x i)) * -ψ x = -((1 + -t * ∑ i, F (x i)) * ψ x) -/ ring
  have := (hI (hχ.ien E).1).le ((hI (h.ien E).1).add ((((hI I).add ((hI h.inn.1).mul η)).sub (HI.sum Finset.univ fun i => hI (I2 i))).mul (2 * t))) fun x => ?_
  --> this : ∫ (x : Cf), en E χ x ≤ (∫ (x : Cf), en E ψ x) + 2 * t * (((∫ (x : Cf), -∑ i, (F (x i) * ei ψ x i + ψ x * ⟪d (x i), gr ψ x i⟫ / 2)) + η * ∫ (x : Cf), nn ψ x) - ∑ i, ∫ (x : Cf), F (x i) * (en E ψ x - ei ψ x i))
  · exact ⟨I, by linarith [L χ hχ Pχ, mul_nonneg t0.le p]⟩
  --> x : Cf  ⊢ en E χ x ≤ en E ψ x + 2 * t * (… + η * nn ψ x - ∑ i, F (x i) * (en E ψ x - ei ψ x i))
  set S := ∑ i, F (x i) with hS
  have S1 : S ^ 2 ≤ (34 * M) ^ 2 := pow_le_pow_left₀ (Finset.sum_nonneg fun _ _ => F0 _) ((Finset.sum_le_sum fun i _ => (le_abs_self _).trans (M1 (x i))).trans (by simp)) 2
  have G i : gr χ x i = (1 + -t * S) • gr ψ x i + (-t * ψ x) • d (x i) := by
    refine hχ.gr_eq (((((Fd (x i)).add_const (∑ j : Fin 33, F (x (i.succAbove j)))).const_mul (-t)).const_add 1).fun_mul (h.sl x i _)) (fun y => ?_) fun w => ?_
    --> y : Space  ⊢ χ (update x i y) = (1 + -t * (F y + ∑ j, F (x (i.succAbove j)))) * ψ (update x i y)
    · simp only [χ]; rw [Fin.sum_univ_succAbove _ i]; /-> ⊢ (1 + -t * (F (update x i y i) + ∑ i_1, F (update x i y (i.succAbove i_1)))) * ψ (update x i y) = … -/ simp
    --> w : Space
    --> ⊢ ((1 + -t * (F (x i) + ∑ j, F (x (i.succAbove j)))) • (innerSL ℝ) (gr ψ (update x i (x i)) i) + ψ (update x i (x i)) • -t • (innerSL ℝ) (d (x i))) w = ⟪…, w⟫
    · rw [hS, Fin.sum_univ_succAbove _ i]; simp [inner_add_left, real_inner_smul_left]; /-> ⊢ ψ x * (t * ⟪d (x i), w⟫) = t * ψ x * ⟪d (x i), w⟫ -/ ring
  have k i : ‖gr χ x i‖ ^ 2 / 2 ≤ (1 - 2 * t * S + 2 * t ^ 2 * S ^ 2) * (‖gr ψ x i‖ ^ 2 / 2) - 2 * t * (ψ x * ⟪d (x i), gr ψ x i⟫ / 2) + t ^ 2 * ψ x ^ 2 * M ^ 2 := by
    have a := sq_nonneg ‖S • gr ψ x i - ψ x • d (x i)‖
    --> a : 0 ≤ ‖S • gr ψ x i - ψ x • d (x i)‖ ^ 2
    have b := pow_le_pow_left₀ (norm_nonneg _) (M2 (x i)) 2
    --> b : ‖d (x i)‖ ^ 2 ≤ M ^ 2
    rw [real_inner_comm]
    --> ⊢ ‖gr χ x i‖ ^ 2 / 2 ≤ … - 2 * t * (ψ x * ⟪gr ψ x i, d (x i)⟫ / 2) + t ^ 2 * ψ x ^ 2 * M ^ 2
    simp only [G, norm_add_sq_real, norm_sub_sq_real, norm_smul, mul_pow, Real.norm_eq_abs, sq_abs, real_inner_smul_left, real_inner_smul_right] at a ⊢
    --> a : 0 ≤ S ^ 2 * ‖gr ψ x i‖ ^ 2 - 2 * (ψ x * (S * ⟪gr ψ x i, d (x i)⟫)) + ψ x ^ 2 * ‖d (x i)‖ ^ 2
    --> ⊢ ((1 + -t * S) ^ 2 * ‖gr ψ x i‖ ^ 2 + 2 * (-t * ψ x * ((1 + -t * S) * ⟪gr ψ x i, d (x i)⟫)) + (-t) ^ 2 * ψ x ^ 2 * ‖d (x i)‖ ^ 2) / 2 ≤ …
    linear_combination t ^ 2 / 2 * a + t ^ 2 * ψ x ^ 2 * b
  have k := Finset.sum_le_sum (s := Finset.univ) fun i _ => k i
  --> k : ∑ i, ‖gr χ x i‖ ^ 2 / 2 ≤ ∑ i, (… + t ^ 2 * ψ x ^ 2 * M ^ 2)
  simp only [Finset.sum_add_distrib, Finset.sum_sub_distrib, ← Finset.mul_sum, Finset.sum_const, Finset.card_univ, Fintype.card_fin, nsmul_eq_mul, Nat.cast_ofNat] at k
  --> k : ∑ i, ‖gr χ x i‖ ^ 2 / 2 ≤ (1 - 2 * t * S + 2 * t ^ 2 * S ^ 2) * ∑ i, ‖gr ψ x i‖ ^ 2 / 2 - 2 * t * ∑ i, ψ x * ⟪d (x i), gr ψ x i⟫ / 2 + t ^ 2 * ψ x ^ 2 * (34 * M ^ 2)
  rw [← kin.eq_1 χ x, ← kin.eq_1 ψ x] at k
  --> k : kin χ x ≤ (1 - 2 * t * S + 2 * t ^ 2 * S ^ 2) * kin ψ x - … + t ^ 2 * ψ x ^ 2 * (34 * M ^ 2)
  have k0 := kin0 ψ x; have u0 := sq_nonneg (ψ x); have e0 := mul_nonneg (ee0 x) u0; have n0 := mul_nonneg (ne0 x) u0
  --> k0 : 0 ≤ kin ψ x;  u0 : 0 ≤ ψ x ^ 2;  e0 : 0 ≤ ee cb x * ψ x ^ 2;  n0 : 0 ≤ ne' cb x * ψ x ^ 2
  have a0 := abs_nonneg E
  --> a0 : 0 ≤ |E|
  have b1 : (pot cb x - E) * ψ x ^ 2 ≤ ee cb x * ψ x ^ 2 + |E| * ψ x ^ 2 := by unfold pot; /-> ⊢ (ee cb x - ne' cb x - E) * ψ x ^ 2 ≤ ee cb x * ψ x ^ 2 + |E| * ψ x ^ 2 -/ nlinarith [neg_le_abs E]
  have b2 := mul_le_mul_of_nonneg_right S1 (show 0 ≤ 2 * kin ψ x + ee cb x * ψ x ^ 2 + |E| * ψ x ^ 2 by positivity)
  --> b2 : S ^ 2 * (2 * kin ψ x + ee cb x * ψ x ^ 2 + |E| * ψ x ^ 2) ≤ (34 * M) ^ 2 * (2 * kin ψ x + ee cb x * ψ x ^ 2 + |E| * ψ x ^ 2)
  have b4 : ψ x ^ 2 ≤ nn ψ x := by unfold nn; /-> ⊢ ψ x ^ 2 ≤ kin ψ x + (ee cb x + ne' cb x + 17) * ψ x ^ 2 -/ linarith
  have b3 : 2 * kin ψ x + ee cb x * ψ x ^ 2 + ψ x ^ 2 / 34 ≤ 2 * nn ψ x := by unfold nn; /-> ⊢ 2 * kin ψ x + ee cb x * ψ x ^ 2 + ψ x ^ 2 / 34 ≤ 2 * (kin ψ x + (ee cb x + ne' cb x + 17) * ψ x ^ 2) -/ linarith
  have b5 := mul_le_mul_of_nonneg_right (show (34 * M) ^ 2 * (2 + |E|) * t ≤ 2 * η by linarith) (u0.trans b4)
  --> b5 : (34 * M) ^ 2 * (2 + |E|) * t * nn ψ x ≤ 2 * η * nn ψ x
  simp only [mul_sub, Finset.sum_sub_distrib, Finset.sum_add_distrib, ← Finset.sum_mul, ← hS]
  --> ⊢ en E χ x ≤ en E ψ x + (2 * t * (-(∑ x_1, F (x x_1) * ei ψ x x_1 + ∑ x_1, ψ x * ⟪d (x x_1), gr ψ x x_1⟫ / 2) + η * nn ψ x) - (2 * t * (S * en E ψ x) - 2 * t * ∑ x_1, F (x x_1) * ei ψ x x_1))
  unfold en; rw [show χ x = (1 + -t * S) * ψ x from rfl]
  --> ⊢ kin χ x + (pot cb x - E) * ((1 + -t * S) * ψ x) ^ 2 ≤ kin ψ x + (pot cb x - E) * ψ x ^ 2 + (… - (2 * t * (S * (kin ψ x + (pot cb x - E) * ψ x ^ 2)) - …))
  linear_combination k + t ^ 2 * S ^ 2 * b1 + t ^ 2 * b2 + t ^ 2 * (34 * M) ^ 2 * (b3 + |E| * b4) + t * b5
end
noncomputable section
open MeasureTheory Filter Topology Function
open scoped RealInnerProductSpace ContDiff
set_option maxHeartbeats 1000000
variable {ψ : Cf → ℝ}
lemma cs_iff {X} [NormedAddCommGroup X] [ProperSpace X] {f : X → ℝ} : HasCompactSupport f ↔ ∃ R, ∀ x, f x ≠ 0 → ‖x‖ ≤ R :=
  ⟨fun h => h.isBounded.exists_norm_le.imp fun _ k x hx => k x (subset_tsupport _ hx),
   fun ⟨R, h⟩ => HasCompactSupport.of_support_subset_isCompact (isCompact_closedBall 0 R) fun x hx => mem_closedBall_zero_iff.2 (h x hx)⟩
lemma pauli (h : Tst ψ) (P : Pauli 17 ψ) (N : ∫ x, ψ x ^ 2 = 1) {v : Space → ℝ} (vc : Continuous v) (vs : HasCompactSupport v) :
    ∃ a : Fin 34 → ℝ, (∀ i : Fin 34, HI (fun z : Fin 33 → Space => (∫ y, v y * ψ (update (i.insertNth 0 z : Cf) i y)) ^ 2) (a i)) ∧ ∑ i, a i ≤ 2 * ∫ y, v y ^ 2 := by
  have c := h.c
  --> c : Continuous ψ
  obtain ⟨R, hR⟩ := cs_iff.1 h.k
  --> R : ℝ;  hR : ∀ (x : Cf), ψ x ≠ 0 → ‖x‖ ≤ R
  obtain ⟨Q, hQ⟩ := cs_iff.1 vs
  --> Q : ℝ;  hQ : ∀ (x : Space), v x ≠ 0 → ‖x‖ ≤ Q
  let A i (x : Cf) := ∫ y, v y * ψ (update x i y)
  have Au i x y : A i (update x i y) = A i x := by simp [A]
  have Ac i : Continuous (A i) := continuousOn_univ.1 (continuousOn_integral_of_compact_support vs (Continuous.continuousOn (by unfold uncurry; /-> i : Fin 34  ⊢ Continuous fun a => (fun x y => v y * ψ (update x i y)) a.1 a.2 -/ fun_prop))
    fun p x _ hx => by simp [image_eq_zero_of_notMem_tsupport hx])
  let w i (x : Cf) := v (x i) * A i x
  have wc i : Continuous (w i) := (vc.comp (continuous_apply i)).mul (Ac i)
  have ws i : HasCompactSupport (w i) := cs_iff.2 ⟨max R Q, fun x hx => by
    --> i : Fin 34;  x : Cf;  hx : w i x ≠ 0  ⊢ ‖x‖ ≤ max R Q
    have a := hQ _ (left_ne_zero_of_mul hx)
    --> a : ‖x i‖ ≤ Q
    obtain ⟨y, hy⟩ : ∃ y, ψ (update x i y) ≠ 0 := by by_contra! e; /-> e : ∀ (y : Space), ψ (update x i y) = 0  ⊢ False -/ simp [w, A, e] at hx
    refine (pi_norm_le_iff_of_nonempty _).2 fun j => ?_
    --> j : Fin 34  ⊢ ‖x j‖ ≤ max R Q
    by_cases e : j = i
    --> e : j = i
    · exact e ▸ le_max_of_le_right a
    --> e : ¬j = i
    · exact le_max_of_le_left (by simpa [e] using (norm_le_pi_norm _ j).trans (hR _ hy))⟩
  have I i {f : Cf → ℝ} (hf : Continuous f) : Integrable fun x => w i x * f x := ((wc i).mul hf).integrable_of_hasCompactSupport (ws i).mul_right
  have e i (f : Cf → ℝ) x : ∫ y, w i (update x i y) * f (update x i y) = A i x * ∫ y, v y * f (update x i y) := by
    rw [← integral_const_mul]; congr 1; funext y; simp only [w, Au, update_self]; /-> y : Space  ⊢ v y * A i x * f (update x i y) = A i x * (v y * f (update x i y)) -/ ring
  let a i := ∫ x, w i x * ψ x
  have h1 (i : Fin 34) : HI (fun z : Fin 33 → Space => A i (i.insertNth 0 z) ^ 2) (a i) := (slice i (I i c)).cg fun z => by rw [e, sq]
  refine ⟨a, h1, ?_⟩
  --> ⊢ ∑ i, a i ≤ 2 * ∫ (y : Space), v y ^ 2
  have ν0 : 0 ≤ ∫ y, v y ^ 2 := by positivity
  have h2 (i j : Fin 34) (s : i.val < 17 ↔ j.val < 17) : ∫ x, w i x * w j x = if i = j then (∫ y, v y ^ 2) * a i else 0 := by
    rw [← (slice i (I i (wc j))).2]; simp only [e]
    --> ⊢ ∫ (x : Fin 33 → Space), A i (i.insertNth 0 x) * ∫ (y : Space), v y * w j (update (i.insertNth 0 x) i y) = …
    split_ifs with q
    --> q : i = j  ⊢ … = (∫ (y : Space), v y ^ 2) * a i
    · subst q; rw [← ((h1 i).mul _).2]; congr 1; funext z
      --> s : ↑i < 17 ↔ ↑i < 17;  z : Fin 33 → Space
      --> ⊢ A i (i.insertNth 0 z) * ∫ (y : Space), v y * w i (update (i.insertNth 0 z) i y) = (fun x => (∫ (y : Space), v y ^ 2) * A i (i.insertNth 0 x) ^ 2) z
      simp only [w, Au, update_self, ← mul_assoc, integral_mul_const, ← sq]; /-> ⊢ (A i (i.insertNth 0 z) * ∫ (a : Space), v a ^ 2) * A i (i.insertNth 0 z) = (∫ (a : Space), v a ^ 2) * A i (i.insertNth 0 z) ^ 2 -/ ring
    --> q : ¬i = j
    --> ⊢ ∫ (x : Fin 33 → Space), A i (i.insertNth 0 x) * ∫ (y : Space), v y * w j (update (i.insertNth 0 x) i y) = 0
    suffices ∀ x, ∫ y, v y * w j (update x i y) = 0 by simp only [this]; /-> this : ∀ (x : Fin 34 → Space), ∫ (y : Space), v y * w j (update x i y) = 0  ⊢ ∫ (x : Fin 33 → Space), A i (i.insertNth 0 x) * 0 = 0 -/ simp
    intro x
    --> x : Fin 34 → Space
    let f y z := v y * (v z * ψ (update (update x i y) j z))
    have sw := integral_integral_swap (μ := volume) (ν := volume) (f := f) (Continuous.integrable_of_hasCompactSupport (by simp only [f]; unfold uncurry; /-> ⊢ Continuous fun a => (fun y z => v y * (v z * ψ (update (update x i y) j z))) a.1 a.2 -/ fun_prop)
      (cs_iff.2 ⟨Q, fun p hp => norm_prod_le_iff.2 ⟨hQ _ (left_ne_zero_of_mul hp), hQ _ (left_ne_zero_of_mul (right_ne_zero_of_mul hp))⟩⟩))
    --> sw : ∫ (x : Space) (y : Space), f x y = ∫ (y : Space) (x : Space), f x y
    have an y z : f y z = -f z y := by
      have := P i j q s (update (update x i z) j y)
      --> this : ψ (update (update x i z) j y ∘ ⇑(Equiv.swap i j)) = -ψ (update (update x i z) j y)
      rw [show update (update x i z) j y ∘ Equiv.swap i j = update (update x i y) j z by funext k; simp only [comp, update_apply, Equiv.swap_apply_def]; grind] at this
      --> this : ψ (update (update x i y) j z) = -ψ (update (update x i z) j y)
      simp only [f, this]; /-> ⊢ v y * (v z * -ψ (update (update x i z) j y)) = -(v z * (v y * ψ (update (update x i z) j y))) -/ ring
    conv_rhs at sw => enter [2, z, 2, y]; rw [an]
    --> sw : ∫ (x : Space) (y : Space), f x y = ∫ (z : Space) (y : Space), -f z y
    simp only [integral_neg] at sw
    --> sw : ∫ (x : Space) (y : Space), f x y = -∫ (x : Space) (y : Space), f x y
    have z : ∫ y, ∫ z, f y z = 0 := by linarith
    simp only [f, integral_const_mul] at z
    --> z : ∫ (y : Space), v y * ∫ (a : Space), v a * ψ (update (update x i y) j a) = 0
    simp only [w, update_of_ne (Ne.symm q), mul_left_comm _ (v (x j)), integral_const_mul, A, z, mul_zero]
  have key (S : Finset (Fin 34)) (hS : ∀ i ∈ S, ∀ j ∈ S, (i.val < 17 ↔ j.val < 17)) : ∑ i ∈ S, a i ≤ ∫ y, v y ^ 2 := by
    set l := ∑ i ∈ S, a i with hl
    --> ⊢ l ≤ ∫ (y : Space), v y ^ 2
    have := ((HI.sum S fun i => hI (I i c)).mul (2 * l)).le (((hI h.i2).mul (l ^ 2)).add (HI.sum S fun i => HI.sum S fun j => hI (I i (wc j)))) fun x => by
      --> x : Cf  ⊢ 2 * l * ∑ i ∈ S, w i x * ψ x ≤ l ^ 2 * ψ x ^ 2 + ∑ i ∈ S, ∑ i_1 ∈ S, w i x * w i_1 x
      simp only [← Finset.mul_sum, ← Finset.sum_mul]; /-> ⊢ 2 * l * ((∑ i ∈ S, w i x) * ψ x) ≤ l ^ 2 * ψ x ^ 2 + (∑ i ∈ S, w i x) * ∑ i ∈ S, w i x -/ linarith [sq_nonneg (l * ψ x - ∑ i ∈ S, w i x)]
    --> this : 2 * l * ∑ i ∈ S, ∫ (x : Cf), w i x * ψ x ≤ (l ^ 2 * ∫ (x : Cf), ψ x ^ 2) + ∑ i ∈ S, ∑ i_1 ∈ S, ∫ (x : Cf), w i x * w i_1 x
    rw [Finset.sum_congr rfl fun i hi => (Finset.sum_congr rfl fun j hj => h2 i j (hS i hi j hj)).trans (Finset.sum_ite_eq_of_mem S i _ hi), ← Finset.mul_sum, N] at this
    --> this : 2 * l * ∑ i ∈ S, ∫ (x : Cf), w i x * ψ x ≤ l ^ 2 * 1 + (∫ (y : Space), v y ^ 2) * ∑ i ∈ S, a i
    change 2 * l * l ≤ _ + _ * l at this
    --> this : 2 * l * l ≤ l ^ 2 * 1 + (∫ (y : Space), v y ^ 2) * l
    by_contra! k; /-> k : ∫ (y : Space), v y ^ 2 < l  ⊢ False -/ nlinarith
  rw [← Finset.sum_filter_add_sum_filter_not _ fun i : Fin 34 => i.val < 17, two_mul]
  --> ⊢ ∑ x with ↑x < 17, a x + ∑ x with ¬↑x < 17, a x ≤ (∫ (y : Space), v y ^ 2) + ∫ (y : Space), v y ^ 2
  exact add_le_add (key _ (by grind)) (key _ (by grind))
lemma manyb (h : Tst ψ) (P : Pauli 17 ψ) (N : ∫ x, ψ x ^ 2 = 1) {v : ℕ → Space → ℝ} (S : Finset ℕ) (vc : ∀ k, Continuous (v k)) (vs : ∀ k ∈ S, HasCompactSupport (v k))
    (q : Space → ℝ → Space → ℝ) (I : ∀ i, Integrable fun x : Cf => q (x i) (ψ x) (gr ψ x i))
    (H : ∀ (u : Space → ℝ) (d : Space → Space), Continuous d → (∀ y, HasFDerivAt u (innerSL ℝ (d y)) y) → 0 ≤ (∫ y, q y (u y) (d y)) + ∑ k ∈ S, (∫ y, v k y * u y) ^ 2) :
    0 ≤ (∑ i, ∫ x : Cf, q (x i) (ψ x) (gr ψ x i)) + 2 * ∑ k ∈ S, ∫ y, v k y ^ 2 := by
  choose a h1 h2 using fun k : S => pauli h P N (vc k) (vs k k.2)
  --> a : ↥S → Fin 34 → ℝ
  --> h1 : ∀ (k : ↥S) (i : Fin 34), HI (fun z => (∫ (y : Space), v (↑k) y * ψ (update (i.insertNth 0 z) i y)) ^ 2) (a k i)
  --> h2 : ∀ (k : ↥S), ∑ i, a k i ≤ 2 * ∫ (y : Space), v (↑k) y ^ 2
  have k i : 0 ≤ (∫ x : Cf, q (x i) (ψ x) (gr ψ x i)) + ∑ k, a k i := by
    rw [← ((slice i (I i)).add (HI.sum Finset.univ fun k => h1 k i)).2]
    --> ⊢ 0 ≤ ∫ (x : Fin 33 → Space), (fun x => (∫ (y : Space), q (update (i.insertNth 0 x) i y i) (ψ (update (i.insertNth 0 x) i y)) (gr ψ (update (i.insertNth 0 x) i y) i)) + ∑ i_1, (∫ (y : Space), v (↑i_1) y * ψ (update (i.insertNth 0 x) i y)) ^ 2) x
    refine integral_nonneg fun z => ?_
    --> z : Fin 33 → Space
    --> ⊢ 0 z ≤ (∫ (y : Space), q (update (i.insertNth 0 z) i y i) (ψ (update (i.insertNth 0 z) i y)) (gr ψ (update (i.insertNth 0 z) i y) i)) + ∑ i_1, (∫ (y : Space), v (↑i_1) y * ψ (update (i.insertNth 0 z) i y)) ^ 2
    have := H _ _ ((h.g i).comp (by fun_prop)) (h.sl (i.insertNth 0 z) i)
    --> this : 0 ≤ (∫ (y : Space), q y (ψ (update (i.insertNth 0 z) i y)) (((fun x => gr ψ x i) ∘ update (i.insertNth 0 z) i) y)) + ∑ k ∈ S, (∫ (y : Space), v k y * ψ (update (i.insertNth 0 z) i y)) ^ 2
    rw [← Finset.sum_coe_sort] at this
    --> this : 0 ≤ … + ∑ i_1, (∫ (y : Space), v (↑i_1) y * ψ (update (i.insertNth 0 z) i y)) ^ 2
    simp only [update_self]; /-> ⊢ 0 z ≤ (∫ (y : Space), q y (ψ (update (i.insertNth 0 z) i y)) …) + … -/ exact this
  refine (Finset.sum_nonneg (s := Finset.univ) fun i _ => k i).trans ?_
  --> ⊢ ∑ i, ((∫ (x : Cf), q (x i) (ψ x) (gr ψ x i)) + ∑ k, a k i) ≤ …
  rw [Finset.sum_add_distrib, Finset.sum_comm, ← Finset.sum_coe_sort S, Finset.mul_sum]
  --> ⊢ (∑ x, ∫ (x_1 : Cf), q (x_1 x) (ψ x_1) (gr ψ x_1 x)) + ∑ y, ∑ x, a y x ≤ … + ∑ i, 2 * ∫ (y : Space), v (↑i) y ^ 2
  gcongr with k; /-> k : ↥S;  a✝ : k ∈ Finset.univ  ⊢ ∑ x, a k x ≤ 2 * ∫ (y : Space), v (↑k) y ^ 2 -/ exact h2 k
lemma ae_ne (i : Fin 34) (f : Cf → Space) (hf : Continuous f) (e : ∀ x y, f (update x i y) = f x) : ∀ᵐ x : Cf, x i ≠ f x := by
  have m := (volume_preserving_piFinSuccAbove (fun _ : Fin 34 => Space) i).symm
  --> m : MeasurePreserving (⇑(MeasurableEquiv.piFinSuccAbove (fun x => Space) i).symm) volume volume
  have s : MeasurableSet {x : Cf | x i = f x} := (isClosed_eq (by fun_prop) hf).measurableSet
  simp only [ae_iff, not_not]
  --> ⊢ volume {a | a i = f a} = 0
  rw [← m.measure_preimage s.nullMeasurableSet, Measure.volume_eq_prod, Measure.prod_apply_symm (m.measurable s)]
  --> ⊢ ∫⁻ (y : Fin 33 → Space), volume ((fun x => (x, y)) ⁻¹' ⇑(MeasurableEquiv.piFinSuccAbove (fun x => Space) i).symm ⁻¹' {x | x i = f x}) ∂volume = 0
  refine (lintegral_congr fun z => ?_).trans lintegral_zero
  --> z : Fin 33 → Space  ⊢ volume ((fun x => (x, z)) ⁻¹' …) = 0
  refine measure_mono_null (t := {f (i.insertNth 0 z)}) (fun y (hy : (i.insertNth y z : Cf) i = f (i.insertNth y z)) => ?_) (measure_singleton _)
  --> y : Space;  hy : i.insertNth y z i = f (i.insertNth y z)  ⊢ y ∈ {f (i.insertNth 0 z)}
  rw [← e _ 0] at hy; /-> hy : i.insertNth y z i = f (update (i.insertNth y z) i 0) -/ simpa using hy
end
noncomputable section
open MeasureTheory Filter Topology Function
open scoped RealInnerProductSpace ContDiff
set_option maxHeartbeats 1000000
abbrev Sp := Metric.sphere (0 : Space) 1
instance (priority := high) spM : MeasureSpace Sp := ⟨(volume : Measure Space).toSphere⟩
instance : IsFiniteMeasure (volume : Measure Sp) := inferInstanceAs (IsFiniteMeasure (volume : Measure Space).toSphere)
def area : ℝ := (volume : Measure Sp).real Set.univ
lemma area0 : 0 < area := by
  have : NeZero (volume : Measure Sp) := ⟨Measure.toSphere_ne_zero _⟩
  exact measureReal_univ_pos
lemma sI (f : Sp → ℝ) (c : Continuous f := by fun_prop) : HI f (∫ w, f w) := hI (c.integrable_of_hasCompactSupport (.of_compactSpace _))
lemma s1 : HI (fun _ : Sp => (1:ℝ)) area := ⟨integrable_const _, by simp [area]⟩
lemma polar0 (f : Space → ℝ) : ∫ x, f x = ∫ p : Sp × Set.Ioi (0:ℝ), f (p.2.1 • p.1.1) ∂(volume.prod (Measure.volumeIoiPow 2)) ∧
    (Integrable f → Integrable (fun p : Sp × Set.Ioi (0:ℝ) => f (p.2.1 • p.1.1)) (volume.prod (Measure.volumeIoiPow 2))) := by
  have m := MeasurePreserving.symm (homeomorphUnitSphereProd Space).toMeasurableEquiv (volume : Measure Space).measurePreserving_homeomorphUnitSphereProd
  --> m : MeasurePreserving (⇑(homeomorphUnitSphereProd Space).toMeasurableEquiv.symm) (volume.toSphere.prod (Measure.volumeIoiPow (Module.finrank ℝ Space - 1))) (Measure.comap Subtype.val volume)
  rw [show Module.finrank ℝ Space - 1 = 2 by simp] at m
  --> m : MeasurePreserving … (volume.toSphere.prod (Measure.volumeIoiPow 2)) (Measure.comap Subtype.val volume)
  constructor
  --> ⊢ ∫ (x : Space), f x = ∫ (p : ↑Sp × ↑(Set.Ioi 0)), f (↑p.2 • ↑p.1) ∂volume.prod (Measure.volumeIoiPow 2)
  · refine Eq.trans ?_ (m.integral_comp' fun x => f x.1).symm
    --> ⊢ ∫ (x : Space), f x = ∫ (y : ↑{0}ᶜ), f ↑y ∂Measure.comap Subtype.val volume
    rw [integral_subtype_comap (measurableSet_singleton _).compl f, restrict_compl_singleton]
  --> ⊢ Integrable f volume → Integrable (fun p => f (↑p.2 • ↑p.1)) (volume.prod (Measure.volumeIoiPow 2))
  · exact fun I => (m.integrable_comp_emb (MeasurableEquiv.measurableEmbedding _)).2 ((integrableOn_iff_comap_subtypeVal (measurableSet_singleton _).compl).1 I.integrableOn)
lemma polar (c : Space) {f : Space → ℝ} (I : Integrable f) : ∫ x, f x = ∫ r in Set.Ioi (0:ℝ), r ^ 2 * ∫ w : Sp, f (c + r • w.1) := by
  obtain ⟨a, b⟩ := polar0 fun x => f (c + x)
  --> a : ∫ (x : Space), f (c + x) = ∫ (p : ↑Sp × ↑(Set.Ioi 0)), f (c + ↑p.2 • ↑p.1) ∂volume.prod (Measure.volumeIoiPow 2)
  --> b : Integrable (fun x => f (c + x)) volume → Integrable (fun p => f (c + ↑p.2 • ↑p.1)) (volume.prod (Measure.volumeIoiPow 2))
  rw [← integral_add_left_eq_self f c, a, integral_prod_symm _ (b (I.comp_add_left c))]
  --> ⊢ ∫ (y : ↑(Set.Ioi 0)), ∫ (x : ↑Sp), f (c + ↑(x, y).2 • ↑(x, y).1) ∂Measure.volumeIoiPow 2 = …
  simp only [Measure.volumeIoiPow, ENNReal.ofReal]
  --> ⊢ (∫ (y : ↑(Set.Ioi 0)), ∫ (x : ↑Sp), f (c + ↑y • ↑x) ∂(Measure.comap Subtype.val volume).withDensity fun r => ↑(↑r ^ 2).toNNReal) = …
  rw [integral_withDensity_eq_integral_smul (by fun_prop), ← integral_subtype_comap measurableSet_Ioi]
  --> ⊢ ∫ (x : ↑(Set.Ioi 0)), (↑x ^ 2).toNNReal • ∫ (x_1 : ↑Sp), f (c + ↑x • ↑x_1) ∂Measure.comap Subtype.val volume = ∫ (x : ↑(Set.Ioi 0)), ↑x ^ 2 * ∫ (w : ↑Sp), f (c + ↑x • ↑w) ∂Measure.comap Subtype.val volume
  congr 1; funext r; rw [NNReal.smul_def, Real.coe_toNNReal _ (sq_nonneg _)]; /-> r : ↑(Set.Ioi 0)  ⊢ ↑r ^ 2 • ∫ (x : ↑Sp), f (c + ↑r • ↑x) = ↑r ^ 2 * ∫ (w : ↑Sp), f (c + ↑r • ↑w) -/ rfl
lemma rinv (A : Space ≃ₗᵢ[ℝ] Space) (f : Space → ℝ) : ∫ w : Sp, f (A w.1) = ∫ w : Sp, f w.1 := by
  let b (r : ℝ) : ℝ := if r < 1 then 1 else 0
  have k (f : Space → ℝ) : ∫ x : Space, f (‖x‖⁻¹ • x) * b ‖x‖ = (∫ w : Sp, f w.1) * ∫ r, b r.1 ∂(Measure.volumeIoiPow 2) := by
    rw [(polar0 _).1, ← integral_prod_mul]; congr 1; funext p
    --> p : ↑Sp × ↑(Set.Ioi 0)  ⊢ f (‖↑p.2 • ↑p.1‖⁻¹ • ↑p.2 • ↑p.1) * b ‖↑p.2 • ↑p.1‖ = f ↑p.1 * b ↑p.2
    have : 0 < p.2.1 := p.2.2
    simp [norm_smul, abs_of_pos this, this.ne']
  have n : ∫ r, b r.1 ∂(Measure.volumeIoiPow 2) ≠ 0 := by
    rw [show (fun r : Set.Ioi (0:ℝ) => b r.1) = (Set.Iio (⟨1, by simp⟩ : Set.Ioi (0:ℝ))).indicator 1 by funext r; /-> r : ↑(Set.Ioi 0)  ⊢ b ↑r = (Set.Iio ⟨1, ⋯⟩).indicator 1 r -/ simp [b, Set.indicator, ← Subtype.coe_lt_coe],
      integral_indicator_one measurableSet_Iio, Measure.real, Measure.volumeIoiPow_apply_Iio]; /-> ⊢ (ENNReal.ofReal (↑⟨1, ⋯⟩ ^ (2 + 1) / (↑2 + 1))).toReal ≠ 0 -/ norm_num
  apply mul_right_cancel₀ n
  --> ⊢ (∫ (w : ↑Sp), f (A ↑w)) * ∫ (r : ↑(Set.Ioi 0)), b ↑r ∂Measure.volumeIoiPow 2 = (∫ (w : ↑Sp), f ↑w) * ∫ (r : ↑(Set.Ioi 0)), b ↑r ∂Measure.volumeIoiPow 2
  rw [← k f, ← k fun x => f (A x)]
  --> ⊢ ∫ (x : Space), f (A (‖x‖⁻¹ • x)) * b ‖x‖ = ∫ (x : Space), f (‖x‖⁻¹ • x) * b ‖x‖
  simpa using A.measurePreserving.integral_comp A.toHomeomorph.measurableEmbedding fun x : Space => f (‖x‖⁻¹ • x) * b ‖x‖
def rot (a : Fin 3) (t : ℝ) (x : Space) : Space := WithLp.toLp 2 fun k =>
  if k = a then x k else Real.cos t * x k + Real.sin t * (if k = a + 1 then -x (a + 2) else x (a + 1))
def gen (a : Fin 3) (x : Space) : Space := x (a + 1) • EuclideanSpace.single (a + 2) 1 - x (a + 2) • EuclideanSpace.single (a + 1) 1
@[fun_prop] lemma gen_c (a) : Continuous (gen a) := by unfold gen; fun_prop
lemma rot_e (a t x) : rot a t x = x + (Real.sin t • gen a x + (1 - Real.cos t) • gen a (gen a x)) := by
  ext k; /-> k : Fin 3  ⊢ (rot a t x).ofLp k = (x + (Real.sin t • gen a x + (1 - Real.cos t) • gen a (gen a x))).ofLp k -/ fin_cases a <;> fin_cases k <;> simp [rot, gen] <;> ring
lemma rot_n (a t x) : ‖rot a t x‖ = ‖x‖ := by
  rw [← sq_eq_sq₀ (norm_nonneg _) (norm_nonneg _), n3, n3]
  --> ⊢ (rot a t x).ofLp 0 ^ 2 + (rot a t x).ofLp 1 ^ 2 + (rot a t x).ofLp 2 ^ 2 = x.ofLp 0 ^ 2 + x.ofLp 1 ^ 2 + x.ofLp 2 ^ 2
  have := Real.sin_sq_add_cos_sq t
  --> this : Real.sin t ^ 2 + Real.cos t ^ 2 = 1
  fin_cases a <;> simp [rot] <;> grind
lemma rot_d (a t x) : HasDerivAt (fun t => rot a t x) (gen a (rot a t x)) t := by
  simp only [rot_e]
  --> ⊢ HasDerivAt (fun t => x + (Real.sin t • gen a x + (1 - Real.cos t) • gen a (gen a x))) (gen a (x + (Real.sin t • gen a x + (1 - Real.cos t) • gen a (gen a x)))) t
  refine ((((Real.hasDerivAt_sin t).smul_const _).fun_add (((Real.hasDerivAt_cos t).const_sub 1).smul_const _)).const_add x).congr_deriv ?_
  --> ⊢ Real.cos t • gen a x + - -Real.sin t • gen a (gen a x) = gen a …
  ext k; /-> k : Fin 3  ⊢ (Real.cos t • gen a x + - -Real.sin t • gen a (gen a x)).ofLp k = (gen a …).ofLp k -/ fin_cases a <;> fin_cases k <;> simp [gen] <;> ring
def Dr (a : Fin 3) (f g : Space → ℝ) : Prop := Continuous f ∧ Continuous g ∧ ∀ x t, HasDerivAt (fun t => f (rot a t x)) (g (rot a t x)) t
lemma Dr.mul {a f g u v} (h : Dr a f g) (k : Dr a u v) : Dr a (fun x => f x * u x) fun x => g x * u x + f x * v x :=
  ⟨h.1.mul k.1, (h.2.1.mul k.1).add (h.1.mul k.2.1), fun x t => (h.2.2 x t).mul (k.2.2 x t)⟩
lemma Dr.int {a f g} (h : Dr a f g) : ∫ w : Sp, g w.1 = 0 := by
  obtain ⟨fc, gc, d⟩ := h
  --> fc : Continuous f;  gc : Continuous g
  --> d : ∀ (x : Space) (t : ℝ), HasDerivAt (fun t => f (rot a t x)) (g (rot a t x)) t
  obtain ⟨M, hM⟩ := (isCompact_sphere (0:Space) 1).exists_bound_of_continuousOn gc.continuousOn
  --> M : ℝ;  hM : ∀ x ∈ Metric.sphere 0 1, ‖g x‖ ≤ M
  have I {f : Space → ℝ} (c : Continuous f) t := (sI (fun w => f (rot a t w.1)) (by simp only [rot_e]; fun_prop)).1
  --> I : ∀ {f : Space → ℝ}, Continuous f → ∀ (t : ℝ), Integrable (fun w => f (rot a t ↑w)) volume
  have := (hasDerivAt_integral_of_dominated_loc_of_deriv_le (x₀ := (0:ℝ)) (F := fun t (w : Sp) => f (rot a t w.1)) (F' := fun t (w : Sp) => g (rot a t w.1)) (bound := fun _ => M) univ_mem
    (.of_forall fun t => (I fc t).1) (I fc 0) (I gc 0).1 (.of_forall fun w t _ => hM _ (by simp [rot_n])) (integrable_const _) (.of_forall fun w t _ => d _ _)).2
  --> this : HasDerivAt (fun n => ∫ (a_1 : ↑Sp), f (rot a n ↑a_1)) (∫ (a_1 : ↑Sp), g (rot a 0 ↑a_1)) 0
  have e t : ∫ w : Sp, f (rot a t w.1) = ∫ w : Sp, f w.1 :=
    rinv (LinearIsometry.toLinearIsometryEquiv (⟨⟨⟨rot a t, fun x y => by ext k; simp [rot]; split_ifs <;> ring⟩, fun c x => by ext k; simp [rot]; split_ifs <;> ring⟩, rot_n a t⟩ : Space →ₗᵢ[ℝ] Space) rfl) f
  simp only [e] at this
  --> this : HasDerivAt (fun n => ∫ (w : ↑Sp), f ↑w) (∫ (a_1 : ↑Sp), g (rot a 0 ↑a_1)) 0
  simpa [rot_e] using this.unique (hasDerivAt_const _ _)
lemma Dr.ibp {a f g u v} (h : Dr a f g) (k : Dr a u v) : ∫ w : Sp, g w.1 * u w.1 = -∫ w : Sp, f w.1 * v w.1 := by
  have := (h.mul k).int
  --> this : ∫ (w : ↑Sp), g ↑w * u ↑w + f ↑w * v ↑w = 0
  obtain ⟨_, _, _⟩ := h; obtain ⟨_, _, _⟩ := k
  --> left✝³ : Continuous f;  left✝² : Continuous g
  --> right✝¹ : ∀ (x : Space) (t : ℝ), HasDerivAt (fun t => f (rot a t x)) (g (rot a t x)) t
  --> left✝¹ : Continuous u;  left✝ : Continuous v
  --> right✝ : ∀ (x : Space) (t : ℝ), HasDerivAt (fun t => u (rot a t x)) (v (rot a t x)) t
  rw [((sI fun w => g w.1 * u w.1).add (sI fun w => f w.1 * v w.1)).2] at this; /-> this : (∫ (w : ↑Sp), g ↑w * u ↑w) + ∫ (w : ↑Sp), f ↑w * v ↑w = 0 -/ linarith
section
open MvPolynomial
abbrev Po := MvPolynomial (Fin 3) ℝ
def ev (p : Po) (x : Space) : ℝ := eval (fun k => x k) p
@[fun_prop] lemma ev_c (p) : Continuous (ev p) := (continuous_eval p).comp (by fun_prop)
def La (a : Fin 3) (p : Po) : Po := X (a + 1) * pderiv (a + 2) p - X (a + 2) * pderiv (a + 1) p
def LL : Po →ₗ[ℝ] Po where
  toFun p := -∑ a, La a (La a p)
  map_add' p q := by simp only [La, Fin.sum_univ_three, map_add, map_sub, mul_add]; ring
  map_smul' c p := by
    --> ⊢ -∑ a, La a (La a (c • p)) = (RingHom.id ℝ) c • -∑ a, La a (La a p)
    have k a p : La a (c • p) = c • La a p := by simp [La, smul_sub]
    simp [k, Finset.smul_sum]
lemma ev_d (a p) : Dr a (ev p) (ev (La a p)) := by
  refine ⟨ev_c _, ev_c _, fun x t => ?_⟩
  --> x : Space;  t : ℝ  ⊢ HasDerivAt (fun t => ev p (rot a t x)) (ev (La a p) (rot a t x)) t
  induction p using MvPolynomial.induction_on with
  --> c : ℝ  ⊢ HasDerivAt (fun t => ev (C c) (rot a t x)) (ev (La a (C c)) (rot a t x)) t
  | C c => simpa [ev, La] using hasDerivAt_const t c
  --> p q : MvPolynomial (Fin 3) ℝ;  h : HasDerivAt (fun t => ev p (rot a t x)) (ev (La a p) (rot a t x)) t
  --> k : HasDerivAt (fun t => ev q (rot a t x)) (ev (La a q) (rot a t x)) t
  --> ⊢ HasDerivAt (fun t => ev (p + q) (rot a t x)) (ev (La a (p + q)) (rot a t x)) t
  | add p q h k => exact ((h.fun_add k).congr_deriv (by simp [ev, La]; ring)).congr_of_eventuallyEq (.of_forall fun t => by simp [ev])
  | mul_X p k h =>
    --> p : MvPolynomial (Fin 3) ℝ;  k : Fin 3
    --> h : HasDerivAt (fun t => ev p (rot a t x)) (ev (La a p) (rot a t x)) t
    --> ⊢ HasDerivAt (fun t => ev (p * X k) (rot a t x)) (ev (La a (p * X k)) (rot a t x)) t
    refine ((h.fun_mul ((EuclideanSpace.proj (𝕜 := ℝ) k).hasFDerivAt.comp_hasDerivAt t (rot_d a t x))).congr_deriv ?_).congr_of_eventuallyEq (.of_forall fun t => by simp [ev])
    --> ⊢ ev (La a p) (rot a t x) * (⇑(EuclideanSpace.proj k) ∘ fun t => rot a t x) t + ev p (rot a t x) * (EuclideanSpace.proj k) (gen a (rot a t x)) = ev (La a (p * X k)) (rot a t x)
    fin_cases a <;> fin_cases k <;> simp [ev, La, gen, pderiv_X] <;> ring
lemma LL_ibp {f : Space → ℝ} {g : Fin 3 → Space → ℝ} (h : ∀ a, Dr a f (g a)) (p) :
    HI (fun w : Sp => ∑ a, g a w.1 * ev (La a p) w.1) (∫ w : Sp, f w.1 * ev (LL p) w.1) := by
  have c := (h 0).1; have c2 a := (h a).2.1
  --> c : Continuous f;  c2 : ∀ (a : Fin 3), Continuous (g a)
  convert HI.sum Finset.univ fun a => sI fun w => g a w.1 * ev (La a p) w.1 using 1
  --> ⊢ ∫ (w : ↑Sp), f ↑w * ev (LL p) ↑w = ∑ i, ∫ (w : ↑Sp), g i ↑w * ev (La i p) ↑w
  simp only [fun a => (h a).ibp (ev_d a (La a p))]
  --> ⊢ ∫ (w : ↑Sp), f ↑w * ev (LL p) ↑w = ∑ x, -∫ (w : ↑Sp), f ↑w * ev (La x (La x p)) ↑w
  rw [Finset.sum_neg_distrib, ← (HI.sum Finset.univ fun a => sI fun w => f w.1 * ev (La a (La a p)) w.1).2, ← integral_neg]
  --> ⊢ ∫ (w : ↑Sp), f ↑w * ev (LL p) ↑w = ∫ (a : ↑Sp), -∑ i, f ↑a * ev (La i (La i p)) ↑a
  simp [LL, ev, Finset.mul_sum]
lemma pcomm (i j : Fin 3) (p : Po) : pderiv i (pderiv j p) = pderiv j (pderiv i p) := by
  induction p using MvPolynomial.induction_on with
  | C c => simp
  | add p q h k => simp [h, k]
  | mul_X p k h => simp only [pderiv_mul, map_add, h, pderiv_X, Pi.single_apply]; split_ifs <;> simp <;> ring
def r2 : Po := X 0 * X 0 + X 1 * X 1 + X 2 * X 2
lemma LL_r2 (p) : LL (r2 * p) = r2 * LL p := by
  have k a p : La a (r2 * p) = r2 * La a p := by fin_cases a <;> simp [La, r2, pderiv_X] <;> ring
  simp [LL, k, Finset.mul_sum]
lemma LL_h {p : Po} {n} (h : p.IsHomogeneous n) : LL p = ((n:ℝ) * (n + 1)) • p - r2 * ∑ i, pderiv i (pderiv i p) := by
  have e := h.sum_X_mul_pderiv
  --> e : ∑ i, X i * (pderiv i) p = n • p
  have e0 := congrArg (pderiv 0) e; have e1 := congrArg (pderiv 1) e; have e2 := congrArg (pderiv 2) e
  --> e0 : (pderiv 0) (∑ i, X i * (pderiv i) p) = (pderiv 0) (n • p)
  --> e1 : (pderiv 1) (∑ i, X i * (pderiv i) p) = (pderiv 1) (n • p)
  --> e2 : (pderiv 2) (∑ i, X i * (pderiv i) p) = (pderiv 2) (n • p)
  simp [Fin.sum_univ_three, LL, La, r2, pderiv_X, pcomm 1 0, pcomm 2 0, pcomm 2 1, smul_eq_C_mul] at e e0 e1 e2 ⊢
  --> e : X 0 * (pderiv 0) p + X 1 * (pderiv 1) p + X 2 * (pderiv 2) p = ↑n * p
  --> e0 : X 0 * (pderiv 0) ((pderiv 0) p) + (pderiv 0) p + X 1 * (pderiv 0) ((pderiv 1) p) + X 2 * (pderiv 0) ((pderiv 2) p) = ↑n * (pderiv 0) p
  --> e1 : X 0 * (pderiv 0) ((pderiv 1) p) + (X 1 * (pderiv 1) ((pderiv 1) p) + (pderiv 1) p) + X 2 * (pderiv 1) ((pderiv 2) p) = ↑n * (pderiv 1) p
  --> e2 : X 0 * (pderiv 0) ((pderiv 2) p) + X 1 * (pderiv 1) ((pderiv 2) p) + (X 2 * (pderiv 2) ((pderiv 2) p) + (pderiv 2) p) = ↑n * (pderiv 2) p
  --> ⊢ (long)
  linear_combination X 0 * e0 + X 1 * e1 + X 2 * e2 + ((n : Po) + 1) * e
def Eg (l : ℕ) : Submodule ℝ Po where
  carrier := {p | LL p = ((l:ℝ) * (l + 1)) • p ∧ (l = 0 → ∀ v w : Sp, ev p v.1 = ev p w.1)}
  zero_mem' := by simp [ev]
  add_mem' := fun {p q} h k => ⟨by simp [h.1, k.1], fun e v w => by simpa [ev] using congrArg₂ (· + ·) (h.2 e v w) (k.2 e v w)⟩
  smul_mem' := fun c p h => ⟨by rw [map_smul, h.1, smul_comm], fun e v w => by simp only [ev, smul_eval]; /-> ⊢ c * (MvPolynomial.eval fun k => (↑v).ofLp k) p = c * (MvPolynomial.eval fun k => (↑w).ofLp k) p -/ exact congrArg _ (h.2 e v w)⟩
lemma lam_lt {l n : ℕ} (h : l < n) : (l:ℝ) * (l + 1) < n * (n + 1) := by gcongr
lemma decomp (n : ℕ) : ∀ p : Po, p.IsHomogeneous n → ∃ Y : ℕ → Po, (∀ l, Y l ∈ Eg l) ∧ p = ∑ l ∈ Finset.range (n + 1), Y l := by
  induction n using Nat.strong_induction_on with | _ n ih => ?_
  --> ih : ∀ m < n, ∀ (p : Po), IsHomogeneous p m → ∃ Y, (∀ (l : ℕ), Y l ∈ Eg l) ∧ p = ∑ l ∈ Finset.range (m + 1), Y l
  intro p h
  --> p : Po;  h : IsHomogeneous p n
  have z {p : Po} (h : p.IsHomogeneous 0) : ∃ c, p = C c := by
    rw [← totalDegree_zero_iff_isHomogeneous, totalDegree_eq_zero_iff_eq_C] at h; /-> h : p = C (coeff 0 p) -/ exact ⟨_, h⟩
  obtain ⟨Y, h1, h2⟩ : ∃ Y : ℕ → Po, (∀ l, Y l ∈ Eg l) ∧ ∑ i, pderiv i (pderiv i p) = ∑ l ∈ Finset.range n, Y l := by
    rcases Nat.lt_or_ge n 2 with e | e
    --> e : n < 2
    · refine ⟨0, fun _ => zero_mem _, (Finset.sum_eq_zero fun i _ => ?_).trans (by simp)⟩
      --> i : Fin 3;  x✝ : i ∈ Finset.univ  ⊢ (pderiv i) ((pderiv i) p) = 0
      obtain ⟨c, hc⟩ := z (p := pderiv i p) (by have := h.pderiv (i := i); rwa [show n - 1 = 0 by omega] at this); /-> c : ℝ;  hc : (pderiv i) p = C c -/ simp [hc]
    --> e : n ≥ 2
    obtain ⟨m, rfl⟩ := Nat.exists_eq_add_of_le' e
    --> m : ℕ
    --> ih : ∀ m_1 < m + 2, ∀ (p : Po), IsHomogeneous p m_1 → ∃ Y, (∀ (l : ℕ), Y l ∈ Eg l) ∧ p = ∑ l ∈ Finset.range (m_1 + 1), Y l
    --> h : IsHomogeneous p (m + 2);  e : m + 2 ≥ 2
    --> ⊢ ∃ Y, (∀ (l : ℕ), Y l ∈ Eg l) ∧ ∑ i, (pderiv i) ((pderiv i) p) = ∑ l ∈ Finset.range (m + 2), Y l
    obtain ⟨Y, a, b⟩ := ih m (by omega) (∑ i, pderiv i (pderiv i p)) (IsHomogeneous.sum _ _ _ fun i _ => h.pderiv.pderiv)
    --> Y : ℕ → Po;  a : ∀ (l : ℕ), Y l ∈ Eg l
    --> b : ∑ i, (pderiv i) ((pderiv i) p) = ∑ l ∈ Finset.range (m + 1), Y l
    refine ⟨fun l => if l < m + 1 then Y l else 0, fun l => by dsimp only; split_ifs <;> simp [a], ?_⟩
    --> ⊢ ∑ i, (pderiv i) ((pderiv i) p) = ∑ l ∈ Finset.range (m + 2), (fun l => if l < m + 1 then Y l else 0) l
    rw [Finset.sum_range_succ, if_neg (lt_irrefl _), add_zero, b]
    --> ⊢ ∑ l ∈ Finset.range (m + 1), Y l = ∑ x ∈ Finset.range (m + 1), if x < m + 1 then Y x else 0
    exact Finset.sum_congr rfl fun l hl => (if_pos (Finset.mem_range.1 hl)).symm
  let W (l : ℕ) := ((n:ℝ) * (n + 1) - l * (l + 1))⁻¹ • (r2 * Y l)
  have hW l : W l ∈ Eg l := (Eg l).smul_mem (x := r2 * Y l) _ ⟨by rw [LL_r2, (h1 l).1, mul_smul_comm], fun e v w => by
    --> l : ℕ;  e : l = 0;  v w : ↑Sp  ⊢ ev (r2 * Y l) ↑v = ev (r2 * Y l) ↑w
    have k (w : Sp) : ev (r2 * Y l) w.1 = ev (Y l) w.1 := by simp [ev, r2, ← sq, ← n3]
    rw [k, k, (h1 l).2 e]⟩
  have eW (l : ℕ) : W l = ((n:ℝ) * (n + 1) - l * (l + 1))⁻¹ • (r2 * Y l) := rfl
  clear_value W
  have top : p - ∑ l ∈ Finset.range n, W l ∈ Eg n := by
    refine ⟨?_, fun e v w => ?_⟩
    --> ⊢ LL (p - ∑ l ∈ Finset.range n, W l) = (↑n * (↑n + 1)) • (p - ∑ l ∈ Finset.range n, W l)
    · rw [map_sub, LL_h h, h2, map_sum, smul_sub, sub_sub, Finset.mul_sum, ← Finset.sum_add_distrib, Finset.smul_sum]
      --> ⊢ (↑n * (↑n + 1)) • p - ∑ x ∈ Finset.range n, (r2 * Y x + LL (W x)) = (↑n * (↑n + 1)) • p - ∑ x ∈ Finset.range n, (↑n * (↑n + 1)) • W x
      congr 1; refine Finset.sum_congr rfl fun l hl => ?_
      --> l : ℕ;  hl : l ∈ Finset.range n  ⊢ r2 * Y l + LL (W l) = (↑n * (↑n + 1)) • W l
      rw [(hW l).1, ← eq_sub_iff_add_eq, ← sub_smul, eW]
      --> ⊢ r2 * Y l = (↑n * (↑n + 1) - ↑l * (↑l + 1)) • (↑n * (↑n + 1) - ↑l * (↑l + 1))⁻¹ • (r2 * Y l)
      exact (smul_inv_smul₀ (sub_pos.2 (lam_lt (Finset.mem_range.1 hl))).ne' _).symm
    --> e : n = 0;  v w : ↑Sp
    --> ⊢ ev (p - ∑ l ∈ Finset.range n, W l) ↑v = ev (p - ∑ l ∈ Finset.range n, W l) ↑w
    · subst e; obtain ⟨c, rfl⟩ := z h; /-> ih : ∀ m < 0, ∀ (p : Po), IsHomogeneous p m → ∃ Y, (∀ (l : ℕ), Y l ∈ Eg l) ∧ p = ∑ l ∈ Finset.range (m + 1), Y l;  eW : ∀ (l : ℕ), W l = (↑0 * (↑0 + 1) - ↑l * (↑l + 1))⁻¹ • (r2 * Y l);  c : ℝ;  h : (C c).IsHomogeneous 0;  h2 : ∑ i, (pderiv i) ((pderiv i) (C c)) = ∑ l ∈ Finset.range 0, Y l  ⊢ ev (C c - ∑ l ∈ Finset.range 0, W l) ↑v = ev (C c - ∑ l ∈ Finset.range 0, W l) ↑w -/ simp [ev]
  refine ⟨fun l => if l = n then p - ∑ l ∈ Finset.range n, W l else W l, fun l => by dsimp only; split_ifs with e; exacts [by rw [e]; exact top, hW l], ?_⟩
  --> ⊢ p = ∑ l ∈ Finset.range (n + 1), (fun l => if l = n then p - ∑ l ∈ Finset.range n, W l else W l) l
  have k (q : Po) : ∑ l ∈ Finset.range n, (if l = n then q else W l) = ∑ l ∈ Finset.range n, W l := Finset.sum_congr rfl fun l hl => if_neg (Finset.mem_range.1 hl).ne
  rw [Finset.sum_range_succ, if_pos rfl, k]; /-> ⊢ p = ∑ l ∈ Finset.range n, W l + (p - ∑ l ∈ Finset.range n, W l) -/ ring
lemma orth {l n p q} (h : p ∈ Eg l) (k : q ∈ Eg n) (e : l ≠ n) : ∫ w : Sp, ev p w.1 * ev q w.1 = 0 := by
  have a := (LL_ibp (fun a => ev_d a p) q).2
  --> a : ∫ (x : ↑Sp), (fun w => ∑ a, ev (La a p) ↑w * ev (La a q) ↑w) x = ∫ (w : ↑Sp), ev p ↑w * ev (LL q) ↑w
  have b := ((LL_ibp (fun a => ev_d a q) p).cg (g := fun w : Sp => ∑ a, ev (La a p) w.1 * ev (La a q) w.1) fun w => by simp only [mul_comm]).2
  --> b : ∫ (x : ↑Sp), (fun w => ∑ a, ev (La a p) ↑w * ev (La a q) ↑w) x = ∫ (w : ↑Sp), ev q ↑w * ev (LL p) ↑w
  have s (c : ℝ) p x : ev (c • p) x = c * ev p x := by simp [ev]
  rw [a, h.1, k.1] at b
  --> b : ∫ (w : ↑Sp), ev p ↑w * ev ((↑n * (↑n + 1)) • q) ↑w = ∫ (w : ↑Sp), ev q ↑w * ev ((↑l * (↑l + 1)) • p) ↑w
  simp only [s, mul_left_comm (ev _ _), integral_const_mul, mul_comm (ev q _) (ev p _)] at b
  --> b : ↑n * (↑n + 1) * ∫ (a : ↑Sp), ev p ↑a * ev q ↑a = ↑l * (↑l + 1) * ∫ (a : ↑Sp), ev p ↑a * ev q ↑a
  by_contra z
  --> z : ¬∫ (w : ↑Sp), ev p ↑w * ev q ↑w = 0  ⊢ False
  have := mul_right_cancel₀ z b
  --> this : ↑n * (↑n + 1) = ↑l * (↑l + 1)
  rcases e.lt_or_gt with e | e <;> linarith [lam_lt e]
lemma poin0 {f : Space → ℝ} {g : Fin 3 → Space → ℝ} (h : ∀ a, Dr a f (g a)) (z : ∫ w : Sp, f w.1 = 0) (p : Po) :
    4 * (∫ w : Sp, f w.1 * ev p w.1) - 2 * ∫ w : Sp, ev p w.1 * ev p w.1 ≤ ∫ w : Sp, ∑ a, g a w.1 ^ 2 := by
  have c := (h 0).1; have c2 a := (h a).2.1
  --> c : Continuous f;  c2 : ∀ (a : Fin 3), Continuous (g a)
  have : p ∈ ⨆ l, Eg l := by
    rw [← sum_homogeneousComponent p]
    --> ⊢ ∑ i ∈ Finset.range (totalDegree p + 1), (homogeneousComponent i) p ∈ ⨆ l, Eg l
    refine sum_mem fun n _ => ?_
    --> n : ℕ;  x✝ : n ∈ Finset.range (totalDegree p + 1)  ⊢ (homogeneousComponent n) p ∈ ⨆ l, Eg l
    obtain ⟨Y, a, b⟩ := decomp n _ (homogeneousComponent_isHomogeneous n p)
    --> Y : ℕ → Po;  a : ∀ (l : ℕ), Y l ∈ Eg l
    --> b : (homogeneousComponent n) p = ∑ l ∈ Finset.range (n + 1), Y l
    rw [b]; /-> ⊢ ∑ l ∈ Finset.range (n + 1), Y l ∈ ⨆ l, Eg l -/ exact sum_mem fun l _ => Submodule.mem_iSup_of_mem l (a l)
  obtain ⟨Y, hY, e⟩ := (Submodule.mem_iSup_iff_exists_finsupp _ _).1 this
  --> Y : ℕ →₀ Po;  hY : ∀ (i : ℕ), Y i ∈ Eg i;  e : (Y.sum fun _i xi => xi) = p
  let q (c : ℕ → ℝ) : Po := ∑ l ∈ Y.support, c l • Y l
  have l1 {f : Space → ℝ} (fc : Continuous f) c : ∫ w : Sp, f w.1 * ev (q c) w.1 = ∑ l ∈ Y.support, c l * ∫ w : Sp, ev (Y l) w.1 * f w.1 :=
    ((HI.sum Y.support fun l => (sI fun w => ev (Y l) w.1 * f w.1).mul (c l)).cg fun w => by
      --> h : ∀ (a : Fin 3), Dr a f✝ (g a);  z : ∫ (w : ↑Sp), f✝ ↑w = 0;  c✝ : Continuous f✝;  fc : Continuous f
      --> c : ℕ → ℝ;  w : ↑Sp  ⊢ f ↑w * ev (q c) ↑w = ∑ i ∈ Y.support, c i * (ev (Y i) ↑w * f ↑w)
      simp only [q, ev, map_sum, smul_eval, Finset.mul_sum]; exact Finset.sum_congr rfl fun _ _ => by ring).2
  have l2 b c : ∫ w : Sp, ev (q b) w.1 * ev (q c) w.1 = ∑ l ∈ Y.support, c l * (b l * ∫ w : Sp, ev (Y l) w.1 * ev (Y l) w.1) := by
    rw [l1 (ev_c _)]; refine Finset.sum_congr rfl fun l hl => ?_
    --> l : ℕ;  hl : l ∈ Y.support
    --> ⊢ c l * ∫ (w : ↑Sp), ev (Y l) ↑w * ev (q b) ↑w = c l * (b l * ∫ (w : ↑Sp), ev (Y l) ↑w * ev (Y l) ↑w)
    rw [l1 (ev_c _), Finset.sum_eq_single_of_mem l hl fun k _ e => by rw [orth (hY k) (hY l) e, mul_zero]]
  let b (l : ℕ) : ℝ := 2 / (l * (l + 1))
  have l3 : LL (q b) = q fun l => b l * (l * (l + 1)) := by simp only [q, map_sum, map_smul, fun l => (hY l).1, smul_smul]
  refine le_trans ?_ ((((LL_ibp h (q b)).mul 2).sub (LL_ibp (fun a => ev_d a (q b)) (q b))).le (sI fun w => ∑ a, g a w.1 ^ 2) fun w => ?_)
  --> ⊢ … ≤ (2 * ∫ (w : ↑Sp), f ↑w * ev (LL (q b)) ↑w) - ∫ (w : ↑Sp), ev (q b) ↑w * ev (LL (q b)) ↑w
  · rw [show p = q fun _ => 1 by simp [q, ← e, Finsupp.sum], l3, l2, l2, l1 c, l1 c]
    --> ⊢ (4 * ∑ l ∈ Y.support, 1 * ∫ (w : ↑Sp), ev (Y l) ↑w * f ↑w) - 2 * ∑ l ∈ Y.support, 1 * (1 * ∫ (w : ↑Sp), ev (Y l) ↑w * ev (Y l) ↑w) ≤ (2 * ∑ l ∈ Y.support, b l * (↑l * (↑l + 1)) * ∫ (w : ↑Sp), ev (Y l) ↑w * f ↑w) - ∑ l ∈ Y.support, b l * (↑l * (↑l + 1)) * (b l * ∫ (w : ↑Sp), ev (Y l) ↑w * ev (Y l) ↑w)
    simp only [Finset.mul_sum, ← Finset.sum_sub_distrib]
    --> ⊢ ∑ x ∈ Y.support, (4 * (1 * ∫ (w : ↑Sp), ev (Y x) ↑w * f ↑w) - 2 * (1 * (1 * ∫ (w : ↑Sp), ev (Y x) ↑w * ev (Y x) ↑w))) ≤ ∑ x ∈ Y.support, (2 * (b x * (↑x * (↑x + 1)) * ∫ (w : ↑Sp), ev (Y x) ↑w * f ↑w) - b x * (↑x * (↑x + 1)) * (b x * ∫ (w : ↑Sp), ev (Y x) ↑w * ev (Y x) ↑w))
    refine Finset.sum_le_sum fun l _ => ?_
    --> l : ℕ;  x✝ : l ∈ Y.support
    --> ⊢ 4 * (1 * ∫ (w : ↑Sp), ev (Y l) ↑w * f ↑w) - 2 * (1 * (1 * ∫ (w : ↑Sp), ev (Y l) ↑w * ev (Y l) ↑w)) ≤ 2 * (b l * (↑l * (↑l + 1)) * ∫ (w : ↑Sp), ev (Y l) ↑w * f ↑w) - b l * (↑l * (↑l + 1)) * (b l * ∫ (w : ↑Sp), ev (Y l) ↑w * ev (Y l) ↑w)
    have n : 0 ≤ ∫ w : Sp, ev (Y l) w.1 * ev (Y l) w.1 := integral_nonneg fun _ => mul_self_nonneg _
    rcases Nat.eq_zero_or_pos l with rfl | e
    --> x✝ : 0 ∈ Y.support;  n : 0 ≤ ∫ (w : ↑Sp), ev (Y 0) ↑w * ev (Y 0) ↑w
    --> ⊢ 4 * (1 * ∫ (w : ↑Sp), ev (Y 0) ↑w * f ↑w) - 2 * (1 * (1 * ∫ (w : ↑Sp), ev (Y 0) ↑w * ev (Y 0) ↑w)) ≤ 2 * (b 0 * (↑0 * (↑0 + 1)) * ∫ (w : ↑Sp), ev (Y 0) ↑w * f ↑w) - b 0 * (↑0 * (↑0 + 1)) * (b 0 * ∫ (w : ↑Sp), ev (Y 0) ↑w * ev (Y 0) ↑w)
    · have : ∫ w : Sp, ev (Y 0) w.1 * f w.1 = 0 := by
        let v : Sp := ⟨EuclideanSpace.single 0 1, by simp⟩
        rw [(((sI fun w => f w.1).mul (ev (Y 0) v.1)).cg (g := fun w => ev (Y 0) w.1 * f w.1) fun w => by rw [(hY 0).2 rfl w v]).2, z, mul_zero]
      simpa [this, b] using n
    --> e : l > 0
    have e : (1:ℝ) ≤ l := by exact_mod_cast e
    have : b l ≤ 1 := (div_le_one (by positivity)).2 (by nlinarith)
    rw [show b l * (l * (l + 1)) = 2 from div_mul_cancel₀ _ (by positivity)]; /-> ⊢ … ≤ 2 * (2 * ∫ (w : ↑Sp), ev (Y l) ↑w * f ↑w) - 2 * … -/ nlinarith
  --> w : ↑Sp
  --> ⊢ 2 * ∑ a, g a ↑w * ev (La a (q b)) ↑w - ∑ a, ev (La a (q b)) ↑w * ev (La a (q b)) ↑w ≤ ∑ a, g a ↑w ^ 2
  · simp only [Finset.mul_sum, ← Finset.sum_sub_distrib]
    --> ⊢ ∑ x, (2 * (g x ↑w * ev (La x (q b)) ↑w) - ev (La x (q b)) ↑w * ev (La x (q b)) ↑w) ≤ ∑ a, g a ↑w ^ 2
    exact Finset.sum_le_sum fun a _ => by linarith [sq_nonneg (g a w.1 - ev (La a (q b)) w.1)]
lemma poin {f : Space → ℝ} {g : Fin 3 → Space → ℝ} (h : ∀ a, Dr a f (g a)) (z : ∫ w : Sp, f w.1 = 0) :
    2 * ∫ w : Sp, f w.1 ^ 2 ≤ ∫ w : Sp, ∑ a, g a w.1 ^ 2 := by
  have c := (h 0).1
  --> c : Continuous f
  refine le_of_forall_pos_le_add fun η η0 => ?_
  --> η : ℝ;  η0 : 0 < η  ⊢ 2 * ∫ (w : ↑Sp), f ↑w ^ 2 ≤ (∫ (w : ↑Sp), ∑ a, g a ↑w ^ 2) + η
  obtain ⟨δ, d0, d1⟩ := exists_pos_mul_lt η0 (2 * area)
  --> δ : ℝ;  d0 : 0 < δ;  d1 : 2 * area * δ < η
  let A : Po →ₐ[ℝ] C(Sp, ℝ) := aeval fun k => ⟨fun w => w.1 k, by fun_prop⟩
  have hA p w : A p w = ev p w.1 := by
    induction p using MvPolynomial.induction_on with
    --> c : ℝ  ⊢ (A (C c)) w = ev (C c) ↑w
    | C c => simp [A, ev]
    --> p q : MvPolynomial (Fin 3) ℝ;  h : (A p) w = ev p ↑w;  k : (A q) w = ev q ↑w
    --> ⊢ (A (p + q)) w = ev (p + q) ↑w
    | add p q h k => simp [h, k, ev]
    --> p : MvPolynomial (Fin 3) ℝ;  k : Fin 3;  h : (A p) w = ev p ↑w  ⊢ (A (p * X k)) w = ev (p * X k) ↑w
    | mul_X p k h => rw [map_mul, ContinuousMap.mul_apply, h]; /-> ⊢ ev p ↑w * (A (X k)) w = ev (p * X k) ↑w -/ simp [A, ev]
  obtain ⟨⟨_, p, rfl⟩, hp⟩ := ContinuousMap.exists_mem_subalgebra_near_continuous_of_separatesPoints A.range (fun v w e => by
    --> v w : ↑Sp;  e : v ≠ w  ⊢ ∃ f ∈ (fun f => ⇑f) '' ↑A.range, f v ≠ f w
    obtain ⟨k, hk⟩ : ∃ k, v.1 k ≠ w.1 k := by by_contra! q; /-> q : ∀ (k : Fin 3), (↑v).ofLp k = (↑w).ofLp k  ⊢ False -/ exact e (Subtype.ext (PiLp.ext q))
    exact ⟨_, ⟨A (X k), ⟨_, rfl⟩, rfl⟩, by simpa [hA, ev] using hk⟩) (fun w => f w.1) (by fun_prop) √δ (by positivity)
  --> p : Po;  hp : ∀ (x : ↑Sp), ‖↑⟨A.toRingHom p, ⋯⟩ x - f ↑x‖ < √δ
  have := (((sI fun w => f w.1 ^ 2).sub ((sI fun w => f w.1 * ev p w.1).mul 2)).add (sI fun w => ev p w.1 * ev p w.1)).le (s1.mul δ) fun w => by
    --> w : ↑Sp  ⊢ f ↑w ^ 2 - 2 * (f ↑w * ev p ↑w) + ev p ↑w * ev p ↑w ≤ δ * 1
    have : |A p w - f w.1| < √δ := hp w
    rw [Real.lt_sqrt (abs_nonneg _), sq_abs, hA] at this; /-> this : (ev p ↑w - f ↑w) ^ 2 < δ -/ linarith
  --> this : ((∫ (w : ↑Sp), f ↑w ^ 2) - 2 * ∫ (w : ↑Sp), f ↑w * ev p ↑w) + ∫ (w : ↑Sp), ev p ↑w * ev p ↑w ≤ δ * area
  linarith [poin0 h z p]
end
lemma s_cont {f : ℝ → Sp → ℝ} (c : Continuous (uncurry f)) : Continuous fun r => ∫ w, f r w := by
  simpa using continuous_parametric_integral_of_continuous (μ := volume) c isCompact_univ
lemma oneb {P B W Q : ℝ → ℝ} (Pc : Continuous P) (Bc : Continuous B) (Wc : Continuous W) (Qc : Continuous Q) (Q0 : ∀ r, 0 < r → 0 ≤ Q r)
    {R : ℝ} (R0 : 0 ≤ R) (q : Space → ℝ → Space → ℝ)
    (hq : ∀ r : ℝ, 0 < r → ∀ (w : Sp) u ξ, r ^ 2 * q (pO + r • w.1) u ξ = P r * ⟪ξ, w.1⟫ ^ 2 + B r * u * ⟪ξ, w.1⟫ + W r * u ^ 2 + Q r * (r ^ 2 * (‖ξ‖ ^ 2 - ⟪ξ, w.1⟫ ^ 2)))
    (ho : ∀ r, R < r → ∀ (w : Sp) u ξ, 0 ≤ q (pO + r • w.1) u ξ) (Y : (ℝ → ℝ) → ℝ) (Y0 : ∀ u, 0 ≤ Y u)
    (h0 : ∀ u d : ℝ → ℝ, Continuous d → (∀ r, HasDerivAt u (d r) r) → 0 ≤ (∫ r in 0..R, P r * d r ^ 2 + B r * u r * d r + W r * u r ^ 2) + Y u)
    (h1 : ∀ u d : ℝ → ℝ, Continuous d → (∀ r, HasDerivAt u (d r) r) → 0 ≤ ∫ r in 0..R, P r * d r ^ 2 + B r * u r * d r + (W r + 2 * Q r) * u r ^ 2)
    {u : Space → ℝ} {d : Space → Space} (dc : Continuous d) (ud : ∀ y, HasFDerivAt u (innerSL ℝ (d y)) y) :
    0 ≤ (∫ y, q y (u y) (d y)) + area * Y fun r => (∫ w : Sp, u (pO + r • w.1)) / area := by
  have a0 := area0
  --> a0 : 0 < area
  have uc : Continuous u := continuous_iff_continuousAt.2 fun y => (ud y).continuousAt
  by_cases I : Integrable fun y => q y (u y) (d y)
  swap; /-> I : ¬Integrable (fun y => q y (u y) (d y)) volume -/ · rw [integral_undef I, zero_add]; /-> ⊢ 0 ≤ area * Y fun r => (∫ (w : ↑Sp), u (pO + r • ↑w)) / area -/ exact mul_nonneg a0.le (Y0 _)
  --> I : Integrable (fun y => q y (u y) (d y)) volume
  rw [polar pO I]
  --> ⊢ 0 ≤ (∫ (r : ℝ) in Set.Ioi 0, r ^ 2 * ∫ (w : ↑Sp), q (pO + r • ↑w) (u (pO + r • ↑w)) (d (pO + r • ↑w))) + …
  set Z := fun r : ℝ => r ^ 2 * ∫ w : Sp, q (pO + r • w.1) (u (pO + r • w.1)) (d (pO + r • w.1))
  --> ⊢ 0 ≤ integral (volume.restrict (Set.Ioi 0)) Z + area * Y fun r => (∫ (w : ↑Sp), u (pO + r • ↑w)) / area
  by_cases J : IntegrableOn Z (Set.Ioi 0)
  swap; /-> J : ¬IntegrableOn Z (Set.Ioi 0) volume -/ · rw [integral_undef J, zero_add]; exact mul_nonneg a0.le (Y0 _)
  --> J : IntegrableOn Z (Set.Ioi 0) volume
  let U (r : ℝ) (w : Sp) := u (pO + r • w.1)
  let D (r : ℝ) (w : Sp) := ⟪d (pO + r • w.1), w.1⟫
  have Uc : Continuous (uncurry U) := by simp only [U]; unfold uncurry; /-> ⊢ Continuous fun a => (fun r w => u (pO + r • ↑w)) a.1 a.2 -/ fun_prop
  have Dc : Continuous (uncurry D) := by simp only [D]; unfold uncurry; /-> ⊢ Continuous fun a => (fun r w => ⟪d (pO + r • ↑w), ↑w⟫) a.1 a.2 -/ fun_prop
  have Ud r w : HasDerivAt (fun r => U r w) (D r w) r := ((ud _).comp_hasDerivAt r (((hasDerivAt_id' r).smul_const w.1).const_add pO)).congr_deriv (by simp [D])
  let m r := (∫ w, U r w) / area
  let n r := (∫ w, D r w) / area
  have mc : Continuous m := (s_cont Uc).div_const _
  have nc : Continuous n := (s_cont Dc).div_const _
  have iU r : HI (U r) (m r * area) := ⟨(sI _ (Uc.uncurry_left r)).1, (div_mul_cancel₀ _ a0.ne').symm⟩
  have iD r : HI (D r) (n r * area) := ⟨(sI _ (Dc.uncurry_left r)).1, (div_mul_cancel₀ _ a0.ne').symm⟩
  have md r : HasDerivAt m (n r) r := by
    obtain ⟨M, hM⟩ := ((isCompact_closedBall r 1).prod (isCompact_univ (X := Sp))).exists_bound_of_continuousOn Dc.continuousOn
    --> M : ℝ;  hM : ∀ x ∈ Metric.closedBall r 1 ×ˢ Set.univ, ‖uncurry D x‖ ≤ M
    exact (hasDerivAt_integral_of_dominated_loc_of_deriv_le (F := U) (F' := D) (bound := fun _ => M) (Metric.closedBall_mem_nhds r one_pos)
      (.of_forall fun t => (iU t).1.1) (iU r).1 (iD r).1.1 (.of_forall fun w t ht => hM (t, w) ⟨ht, trivial⟩) (integrable_const _) (.of_forall fun w t _ => Ud _ _)).2.div_const _
  change 0 ≤ _ + area * Y m
  --> ⊢ 0 ≤ integral (volume.restrict (Set.Ioi 0)) Z + area * Y m
  clear_value m n
  let F r w := P r * (D r w - n r) ^ 2 + B r * (U r w - m r) * (D r w - n r) + (W r + 2 * Q r) * (U r w - m r) ^ 2
  have Fc : Continuous (uncurry F) := by simp only [F, U, D]; unfold uncurry; /-> ⊢ Continuous fun a => (fun r w => P r * (⟪d (pO + r • ↑w), ↑w⟫ - n r) ^ 2 + B r * (u (pO + r • ↑w) - m r) * (⟪d (pO + r • ↑w), ↑w⟫ - n r) + (W r + 2 * Q r) * (u (pO + r • ↑w) - m r) ^ 2) a.1 a.2 -/ fun_prop
  let G r := P r * n r ^ 2 + B r * m r * n r + W r * m r ^ 2
  have Gc : Continuous fun r => area * G r := by simp only [G]; /-> ⊢ Continuous fun r => area * (P r * n r ^ 2 + B r * m r * n r + W r * m r ^ 2) -/ fun_prop
  have k1 : 0 ≤ ∫ r in Set.Ioc 0 R, ∫ w, F r w := by
    rw [integral_integral_swap]
    --> ⊢ 0 ≤ ∫ (y : ↑Sp), ∫ (x : ℝ) in Set.Ioc 0 R, F x y
    · refine integral_nonneg fun w => ?_
      --> w : ↑Sp  ⊢ 0 w ≤ ∫ (x : ℝ) in Set.Ioc 0 R, F x w
      have := h1 _ _ ((Dc.uncurry_right w).sub nc) fun r => (Ud r w).sub (md r)
      --> this : 0 ≤ ∫ (r : ℝ) in 0..R, P r * ((fun a => D a w) - n) r ^ 2 + B r * ((fun r => U r w) - m) r * ((fun a => D a w) - n) r + (W r + 2 * Q r) * ((fun r => U r w) - m) r ^ 2
      rw [intervalIntegral.integral_of_le R0] at this; /-> this : 0 ≤ ∫ (x : ℝ) in Set.Ioc 0 R, P x * ((fun a => D a w) - n) x ^ 2 + B x * ((fun r => U r w) - m) x * ((fun a => D a w) - n) x + (W x + 2 * Q x) * ((fun r => U r w) - m) x ^ 2 ∂volume -/ exact this
    --> ⊢ Integrable (uncurry F) ((volume.restrict (Set.Ioc 0 R)).prod volume)
    · rw [Measure.restrict_prod_eq_prod_univ]
      --> ⊢ Integrable (uncurry F) ((volume.prod volume).restrict (Set.Ioc 0 R ×ˢ Set.univ))
      exact (Fc.continuousOn.integrableOn_compact (isCompact_Icc.prod isCompact_univ)).mono_set (Set.prod_mono Set.Ioc_subset_Icc_self subset_rfl)
  have k0 := h0 m n nc md
  --> k0 : 0 ≤ (∫ (r : ℝ) in 0..R, P r * n r ^ 2 + B r * m r * n r + W r * m r ^ 2) + Y m
  rw [intervalIntegral.integral_of_le R0] at k0
  --> k0 : 0 ≤ ∫ (x : ℝ) in Set.Ioc 0 R, P x * n x ^ 2 + B x * m x * n x + W x * m x ^ 2 ∂volume + Y m
  have k2 : ∫ r in Set.Ioc 0 R, area * G r + ∫ w, F r w ≤ ∫ r in Set.Ioc 0 R, Z r := by
    refine setIntegral_mono_on (Gc.add (s_cont Fc)).integrableOn_Ioc (J.mono_set Set.Ioc_subset_Ioi_self) measurableSet_Ioc fun r hr => ?_
    --> r : ℝ;  hr : r ∈ Set.Ioc 0 R  ⊢ area * G r + ∫ (w : ↑Sp), F r w ≤ Z r
    have p := poin (f := fun x => u (pO + r • x) - m r * 1) (g := fun a x => ⟪d (pO + r • x), r • gen a x⟫)
      (fun a => ⟨by fun_prop, by fun_prop, fun x t => ((ud _).comp_hasDerivAt t (((rot_d a t x).const_smul r).const_add pO)).sub_const _⟩) (((iU r).sub (s1.mul (m r))).2.trans (sub_self _))
    --> p : 2 * ∫ (w : ↑Sp), (u (pO + r • ↑w) - m r * 1) ^ 2 ≤ ∫ (w : ↑Sp), ∑ a, ⟪d (pO + r • ↑w), r • gen a ↑w⟫ ^ 2
    have cr (ξ x : Space) : ∑ a, ⟪ξ, r • gen a x⟫ ^ 2 = r ^ 2 * (‖ξ‖ ^ 2 * ‖x‖ ^ 2 - ⟪ξ, x⟫ ^ 2) := by
      simp only [n3, in3, Fin.sum_univ_three]; simp [gen]; /-> ⊢ (-(ξ.ofLp 1 * (r * x.ofLp 2)) + ξ.ofLp 2 * (r * x.ofLp 1)) ^ 2 + (ξ.ofLp 0 * (r * x.ofLp 2) + -(ξ.ofLp 2 * (r * x.ofLp 0))) ^ 2 + (-(ξ.ofLp 0 * (r * x.ofLp 1)) + ξ.ofLp 1 * (r * x.ofLp 0)) ^ 2 = r ^ 2 * ((ξ.ofLp 0 ^ 2 + ξ.ofLp 1 ^ 2 + ξ.ofLp 2 ^ 2) * (x.ofLp 0 ^ 2 + x.ofLp 1 ^ 2 + x.ofLp 2 ^ 2) - (ξ.ofLp 0 * x.ofLp 0 + ξ.ofLp 1 * x.ofLp 1 + ξ.ofLp 2 * x.ofLp 2) ^ 2) -/ ring
    have := ((((sI (F r) (Fc.uncurry_left r)).add ((iD r).mul (2 * P r * n r + B r * m r))).add ((iU r).mul (B r * n r + 2 * W r * m r))).sub (s1.mul (G r))).add
      (((sI fun w => ∑ a, ⟪d (pO + r • w.1), r • gen a w.1⟫ ^ 2).sub ((sI fun w => (u (pO + r • w.1) - m r * 1) ^ 2).mul 2)).mul (Q r))
    have := (this.cg (g := fun w => r ^ 2 * q (pO + r • w.1) (u (pO + r • w.1)) (d (pO + r • w.1))) fun w => by
      --> w : ↑Sp
      --> ⊢ r ^ 2 * q (pO + r • ↑w) (u (pO + r • ↑w)) (d (pO + r • ↑w)) = F r w + (2 * P r * n r + B r * m r) * D r w + (B r * n r + 2 * W r * m r) * U r w - G r * 1 + Q r * (∑ a, ⟪d (pO + r • ↑w), r • gen a ↑w⟫ ^ 2 - 2 * (u (pO + r • ↑w) - m r * 1) ^ 2)
      simp only [hq r hr.1, cr, F, G, U, D, norm_eq_of_mem_sphere]; ring).2
    --> this : ∫ (x : ↑Sp), (fun w => r ^ 2 * q (pO + r • ↑w) (u (pO + r • ↑w)) (d (pO + r • ↑w))) x = (∫ (w : ↑Sp), F r w) + (2 * P r * n r + B r * m r) * (n r * area) + (B r * n r + 2 * W r * m r) * (m r * area) - G r * area + Q r * ((∫ (w : ↑Sp), ∑ a, ⟪d (pO + r • ↑w), r • gen a ↑w⟫ ^ 2) - 2 * ∫ (w : ↑Sp), (u (pO + r • ↑w) - m r * 1) ^ 2)
    rw [integral_const_mul] at this
    --> this : r ^ 2 * ∫ (a : ↑Sp), q (pO + r • ↑a) (u (pO + r • ↑a)) (d (pO + r • ↑a)) = …
    simp only [Z, this, G]; /-> ⊢ area * (P r * n r ^ 2 + B r * m r * n r + W r * m r ^ 2) + ∫ (w : ↑Sp), F r w ≤ (∫ (w : ↑Sp), F r w) + (2 * P r * n r + B r * m r) * (n r * area) + (B r * n r + 2 * W r * m r) * (m r * area) - (P r * n r ^ 2 + B r * m r * n r + W r * m r ^ 2) * area + Q r * ((∫ (w : ↑Sp), ∑ a, ⟪d (pO + r • ↑w), r • gen a ↑w⟫ ^ 2) - 2 * ∫ (w : ↑Sp), (u (pO + r • ↑w) - m r * 1) ^ 2) -/ linarith [mul_le_mul_of_nonneg_left p (Q0 r hr.1)]
  rw [integral_add Gc.integrableOn_Ioc (s_cont Fc).integrableOn_Ioc, integral_const_mul] at k2
  --> k2 : area * ∫ (a : ℝ) in Set.Ioc 0 R, G a ∂volume + ∫ (a : ℝ) in Set.Ioc 0 R, ∫ (w : ↑Sp), F a w ∂volume ≤ ∫ (r : ℝ) in Set.Ioc 0 R, Z r
  have k3 : 0 ≤ ∫ r in Set.Ioi R, Z r := setIntegral_nonneg measurableSet_Ioi fun r hr => mul_nonneg (sq_nonneg _) (integral_nonneg fun w => ho r hr _ _ _)
  rw [← Set.Ioc_union_Ioi_eq_Ioi R0, setIntegral_union Set.Ioc_disjoint_Ioi_same measurableSet_Ioi (J.mono_set Set.Ioc_subset_Ioi_self) (J.mono_set (Set.Ioi_subset_Ioi R0))]
  --> ⊢ 0 ≤ ((∫ (x : ℝ) in Set.Ioc 0 R, Z x) + ∫ (x : ℝ) in Set.Ioi R, Z x) + area * Y m
  simp only [G] at k2
  --> k2 : area * ∫ (r : ℝ) in Set.Ioc 0 R, P r * n r ^ 2 + B r * m r * n r + W r * m r ^ 2 ∂volume + … ≤ ∫ (r : ℝ) in Set.Ioc 0 R, Z r
  linarith [mul_nonneg a0.le k0]
lemma radint {R : ℝ} (R0 : 0 ≤ R) {v : ℝ → ℝ} (vc : Continuous v) (o : ∀ r, R ≤ r → v r = 0) {u : Space → ℝ} (uc : Continuous u) :
    HasCompactSupport (fun y : Space => v ‖y - pO‖) ∧ ∫ y, v ‖y - pO‖ * u y = ∫ r in 0..R, r ^ 2 * v r * ∫ w : Sp, u (pO + r • w.1) := by
  have s : HasCompactSupport (fun y : Space => v ‖y - pO‖) := HasCompactSupport.intro (isCompact_closedBall pO R) fun x hx => o _ (by simp [dist_eq_norm] at hx; /-> x : Space;  hx : R < ‖x - pO‖  ⊢ R ≤ ‖x - pO‖ -/ exact hx.le)
  refine ⟨s, ?_⟩
  --> ⊢ ∫ (y : Space), v ‖y - pO‖ * u y = ∫ (r : ℝ) in 0..R, r ^ 2 * v r * ∫ (w : ↑Sp), u (pO + r • ↑w)
  rw [polar pO (f := fun y => v ‖y - pO‖ * u y) (Continuous.integrable_of_hasCompactSupport (by fun_prop) s.mul_right), intervalIntegral.integral_of_le R0,
    ← setIntegral_eq_of_subset_of_forall_diff_eq_zero measurableSet_Ioi (Set.Ioc_subset_Ioi_self : Set.Ioc 0 R ⊆ _) fun r hr => by simp [o r (by grind)]]
  --> ⊢ ∫ (r : ℝ) in Set.Ioi 0, r ^ 2 * ∫ (w : ↑Sp), v ‖pO + r • ↑w - pO‖ * u (pO + r • ↑w) = ∫ (x : ℝ) in Set.Ioi 0, x ^ 2 * v x * ∫ (w : ↑Sp), u (pO + x • ↑w) ∂volume
  refine setIntegral_congr_fun measurableSet_Ioi fun r (hr : 0 < r) => ?_
  --> r : ℝ;  hr : 0 < r
  --> ⊢ r ^ 2 * ∫ (w : ↑Sp), v ‖pO + r • ↑w - pO‖ * u (pO + r • ↑w) = r ^ 2 * v r * ∫ (w : ↑Sp), u (pO + r • ↑w)
  simp [norm_smul, abs_of_pos hr, integral_const_mul, mul_assoc]
end
noncomputable section
open MeasureTheory Filter Topology Function
open scoped RealInnerProductSpace ContDiff
set_option maxHeartbeats 1000000
open Numerics
lemma T0e (n x) : T0 n x = x ^ n * expNegInvGlue (1000000000 * x) := by
  unfold T0 expNegInvGlue; /-> ⊢ (if x ≤ 0 then 0 else x ^ n * Real.exp (-(1 / (1000000000 * x)))) = x ^ n * if 1000000000 * x ≤ 0 then 0 else Real.exp (-(1000000000 * x)⁻¹) -/ split_ifs <;> first | (exfalso; linarith) | simp
lemma Td0 (n) : Td 0 n = T0 n := by funext x; rw [Td]; /-> x : ℝ  ⊢ (if 0 = 0 then T0 n x else ↑n * Td (0 - 1) (n - 1) x + Td (0 - 1) (n - 2) x / 1000000000) = T0 n x -/ simp
lemma Tds (d n) : Td (d + 1) n = fun x => n * Td d (n - 1) x + Td d (n - 2) x / 1000000000 := by funext x; rw [Td]; /-> x : ℝ  ⊢ (if d + 1 = 0 then T0 n x else ↑n * Td (d + 1 - 1) (n - 1) x + Td (d + 1 - 1) (n - 2) x / 1000000000) = … -/ simp
lemma Td_p (d) : ∀ n, ContDiff ℝ ∞ (Td d n) ∧ Monotone (Td d n) ∧ ∀ x ≤ 0, Td d n x = 0 := by
  induction d with
  | zero =>
    --> ⊢ ∀ (n : ℕ), ContDiff ℝ ∞ (Td 0 n) ∧ Monotone (Td 0 n) ∧ ∀ x ≤ 0, Td 0 n x = 0
    intro n; rw [Td0]
    --> n : ℕ  ⊢ ContDiff ℝ ∞ (T0 n) ∧ Monotone (T0 n) ∧ ∀ x ≤ 0, T0 n x = 0
    refine ⟨?_, fun x y h => ?_, fun x h => if_pos h⟩
    --> ⊢ ContDiff ℝ ∞ (T0 n)
    · rw [funext (T0e n)]; /-> ⊢ ContDiff ℝ ∞ fun x => x ^ n * expNegInvGlue (1000000000 * x) -/ exact (contDiff_id.pow n).mul (expNegInvGlue.contDiff.comp (by fun_prop))
    --> x y : ℝ;  h : x ≤ y  ⊢ T0 n x ≤ T0 n y
    · unfold T0; split_ifs with a b b
      --> a : x ≤ 0;  b : y ≤ 0  ⊢ 0 ≤ 0
      · rfl
      --> a : x ≤ 0;  b : ¬y ≤ 0  ⊢ 0 ≤ y ^ n * Real.exp (-(1 / (1000000000 * y)))
      · push Not at b; /-> b : 0 < y -/ positivity
      --> a : ¬x ≤ 0;  b : y ≤ 0  ⊢ x ^ n * Real.exp (-(1 / (1000000000 * x))) ≤ 0
      · linarith
      --> a : ¬x ≤ 0;  b : ¬y ≤ 0
      --> ⊢ x ^ n * Real.exp (-(1 / (1000000000 * x))) ≤ y ^ n * Real.exp (-(1 / (1000000000 * y)))
      · push Not at a b; /-> a : 0 < x;  b : 0 < y -/ gcongr
  | succ d ih =>
    --> ih : ∀ (n : ℕ), ContDiff ℝ ∞ (Td d n) ∧ Monotone (Td d n) ∧ ∀ x ≤ 0, Td d n x = 0
    --> ⊢ ∀ (n : ℕ), ContDiff ℝ ∞ (Td (d + 1) n) ∧ Monotone (Td (d + 1) n) ∧ ∀ x ≤ 0, Td (d + 1) n x = 0
    intro n; rw [Tds]; obtain ⟨a, b, c⟩ := ih (n - 1); obtain ⟨a', b', c'⟩ := ih (n - 2)
    --> n : ℕ;  a : ContDiff ℝ ∞ (Td d (n - 1));  b : Monotone (Td d (n - 1))
    --> c : ∀ x ≤ 0, Td d (n - 1) x = 0;  a' : ContDiff ℝ ∞ (Td d (n - 2));  b' : Monotone (Td d (n - 2))
    --> c' : ∀ x ≤ 0, Td d (n - 2) x = 0
    --> ⊢ (ContDiff ℝ ∞ fun x => ↑n * Td d (n - 1) x + Td d (n - 2) x / 1000000000) ∧ (Monotone fun x => ↑n * Td d (n - 1) x + Td d (n - 2) x / 1000000000) ∧ ∀ x ≤ 0, (fun x => ↑n * Td d (n - 1) x + Td d (n - 2) x / 1000000000) x = 0
    exact ⟨by fun_prop, (b.const_mul (by positivity)).add (b'.div_const (by norm_num)), fun x h => by simp [c x h, c' x h]⟩
lemma Td_d (d x) : ∀ n, 2 * d + 2 ≤ n → HasDerivAt (Td d n) (Td (d + 1) n x) x := by
  induction d with
  | zero =>
    --> ⊢ ∀ (n : ℕ), 2 * 0 + 2 ≤ n → HasDerivAt (Td 0 n) (Td (0 + 1) n x) x
    intro n h; obtain ⟨m, rfl⟩ : ∃ m, n = m + 2 := ⟨n - 2, by omega⟩
    --> ⊢ HasDerivAt (Td 0 (m + 2)) (Td (0 + 1) (m + 2) x) x
    have e := expNegInvGlue.hasDerivAt_polynomial_eval_inv_mul 1 (1000000000 * x)
    --> e : HasDerivAt (fun x => Polynomial.eval x⁻¹ 1 * expNegInvGlue x) (Polynomial.eval (1000000000 * x)⁻¹ (Polynomial.X ^ 2 * (1 - Polynomial.derivative 1)) * expNegInvGlue (1000000000 * x)) (1000000000 * x)
    simp at e
    --> e : HasDerivAt (fun x => expNegInvGlue x) ((x⁻¹ * 1000000000⁻¹) ^ 2 * expNegInvGlue (1000000000 * x)) (1000000000 * x)
    rw [Tds]; simp only [Td0, funext (T0e _)]
    --> ⊢ HasDerivAt (fun x => x ^ (m + 2) * expNegInvGlue (1000000000 * x)) (↑(m + 2) * (x ^ (m + 2 - 1) * expNegInvGlue (1000000000 * x)) + x ^ (m + 2 - 2) * expNegInvGlue (1000000000 * x) / 1000000000) x
    refine ((hasDerivAt_pow _ x).fun_mul (e.comp x ((hasDerivAt_id' x).const_mul 1000000000))).congr_deriv ?_
    --> ⊢ ↑(m + 2) * x ^ (m + 2 - 1) * ((fun x => expNegInvGlue x) ∘ HMul.hMul 1000000000) x + x ^ (m + 2) * ((x⁻¹ * 1000000000⁻¹) ^ 2 * expNegInvGlue (1000000000 * x) * (1000000000 * 1)) = … + …
    by_cases z : x = 0
    --> z : x = 0
    · simp [z]
    --> z : ¬x = 0
    · simp; field_simp; /-> ⊢ expNegInvGlue (1000000000 * x) * ((↑m + 2) * x ^ (m + 1) * 1000000000 * x ^ 2 + x ^ (m + 2)) = x ^ 2 * expNegInvGlue (1000000000 * x) * ((↑m + 2) * x ^ (m + 1) * 1000000000 + x ^ m) -/ ring
  | succ d ih =>
    --> ih : ∀ (n : ℕ), 2 * d + 2 ≤ n → HasDerivAt (Td d n) (Td (d + 1) n x) x
    --> ⊢ ∀ (n : ℕ), 2 * (d + 1) + 2 ≤ n → HasDerivAt (Td (d + 1) n) (Td (d + 1 + 1) n x) x
    intro n h; rw [Tds (d + 1), Tds d n]
    --> n : ℕ;  h : 2 * (d + 1) + 2 ≤ n
    --> ⊢ HasDerivAt (fun x => ↑n * Td d (n - 1) x + Td d (n - 2) x / 1000000000) ((fun x => ↑n * Td (d + 1) (n - 1) x + Td (d + 1) (n - 2) x / 1000000000) x) x
    exact ((ih _ (by omega)).const_mul _).add ((ih _ (by omega)).div_const _)
lemma part_e (s f d x) : part s f d x = ∑ k ∈ Finset.range (terms f), max (s * (coef f k * (-rate f k) ^ d)) 0 * Td d (expo f k) (1 - rate f k * x) := by
  refine Finset.sum_congr rfl fun k _ => ?_
  --> k : ℕ;  x✝ : k ∈ Finset.range (terms f)
  --> ⊢ (if s * cf f d k ≤ 0 then 0 else s * cf f d k * Td d (expo f k) (1 - rate f k * x)) = …
  rw [← cf.eq_1]; split_ifs with h
  --> h : s * cf f d k ≤ 0  ⊢ 0 = max (s * cf f d k) 0 * Td d (expo f k) (1 - rate f k * x)
  · rw [max_eq_right h, zero_mul]
  --> h : ¬s * cf f d k ≤ 0
  --> ⊢ s * cf f d k * Td d (expo f k) (1 - rate f k * x) = max (s * cf f d k) 0 * Td d (expo f k) (1 - rate f k * x)
  · rw [max_eq_left (not_le.1 h).le]
def fn (f d : ℕ) (x : ℝ) : ℝ := ∑ k ∈ Finset.range (terms f), coef f k * (-rate f k) ^ d * Td d (expo f k) (1 - rate f k * x)
def ff (f : ℕ) (r : ℝ) : ℝ := if f < 3 then fn 0 f (r ^ 2) else if f < 5 then fn 3 (f - 3) (r ^ 2) else fn f 0 r
lemma ffe (f r) : ff f r = parts 1 f r - parts (-1) f r := by
  have k f d x : fn f d x = part 1 f d x - part (-1) f d x := by
    simp only [fn, part_e, ← Finset.sum_sub_distrib, ← sub_mul, one_mul, neg_one_mul, max_zero_sub_max_neg_zero_eq_self]
  unfold ff parts; /-> ⊢ (if f < 3 then fn 0 f (r ^ 2) else if f < 5 then fn 3 (f - 3) (r ^ 2) else fn f 0 r) = (if f < 3 then part 1 0 f (r ^ 2) else if f < 5 then part 1 3 (f - 3) (r ^ 2) else part 1 f 0 r) - if f < 3 then part (-1) 0 f (r ^ 2) else if f < 5 then part (-1) 3 (f - 3) (r ^ 2) else part (-1) f 0 r -/ split_ifs <;> apply k
@[fun_prop] lemma fn_s (f d) : ContDiff ℝ ∞ (fn f d) := ContDiff.sum fun k _ => contDiff_const.mul ((Td_p _ _).1.comp (by fun_prop))
@[fun_prop] lemma fn_c (f d) : Continuous (fn f d) := (fn_s f d).continuous
@[fun_prop] lemma ff_c (f) : Continuous (ff f) := by unfold ff; /-> ⊢ Continuous fun r => if f < 3 then fn 0 f (r ^ 2) else if f < 5 then fn 3 (f - 3) (r ^ 2) else fn f 0 r -/ split_ifs <;> fun_prop
lemma fn_d (f d) (h : ∀ k < terms f, 2 * d + 2 ≤ expo f k) (x) : HasDerivAt (fn f d) (fn f (d + 1) x) x :=
  HasDerivAt.fun_sum fun k hk => (((Td_d d _ _ (h k (Finset.mem_range.1 hk))).comp x (((hasDerivAt_id' x).const_mul (rate f k)).const_sub 1)).const_mul _).congr_deriv (by ring)
def Enc (x m e : ℝ) : Prop := |x - m| ≤ e
section
variable {x m e y n d : ℝ}
lemma Enc.l (h : Enc x m e) : m - e ≤ x := by linarith [(abs_le.1 h).1]
lemma Enc.u (h : Enc x m e) : x ≤ m + e := by linarith [(abs_le.1 h).2]
lemma encI {a b : ℝ} (h : a ≤ x ∧ x ≤ b) : Enc x (md a b) (rd a b) := by
  unfold Enc md rd; rw [abs_le]; constructor <;> linarith [le_abs_self (b - a)]
lemma enc0 (x) : Enc x x 0 := by simp [Enc]
lemma Enc.add (h : Enc x m e) (k : Enc y n d) : Enc (x + y) (m + n) (e + d) := abs_le.2 ⟨by linarith [h.l, k.l], by linarith [h.u, k.u]⟩
lemma Enc.ab (h : Enc x m e) : |x| ≤ |m| + e := by unfold Enc at h; linarith [abs_sub_abs_le_abs_sub x m]
lemma Enc.mul (h : Enc x m e) (k : Enc y n d) : Enc (x * y) (m * n) (mr m e n d) := by
  unfold Enc mr; rw [show x * y - m * n = m * (y - n) + (x - m) * y by ring]
  refine (abs_add_le _ _).trans ?_; rw [abs_mul, abs_mul]
  exact add_le_add (mul_le_mul_of_nonneg_left k (abs_nonneg _)) (mul_le_mul h k.ab (abs_nonneg _) ((abs_nonneg _).trans h))
lemma Enc.ca (h : Enc x m e) (c : ℝ) : Enc (c * x) (c * m) (|c| * e) := by simpa [mr] using (enc0 c).mul h
lemma Enc.c (h : Enc x m e) (c : ℝ) (c0 : 0 ≤ c := by norm_num) : Enc (c * x) (c * m) (c * e) := by simpa [abs_of_nonneg c0] using h.ca c
lemma Enc.sum (K : ℕ) {x m e : ℕ → ℝ} (h : ∀ k < K, Enc (x k) (m k) (e k)) : Enc (∑ k ∈ Finset.range K, x k) (∑ k ∈ Finset.range K, m k) (∑ k ∈ Finset.range K, e k) := by
  unfold Enc; rw [← Finset.sum_sub_distrib]; exact (Finset.abs_sum_le_sum_abs _ _).trans (Finset.sum_le_sum fun k hk => h k (Finset.mem_range.1 hk))
lemma Enc.sq (h : Enc x m e) : x ^ 2 ≤ (|m| + e) ^ 2 := sq_abs x ▸ pow_le_pow_left₀ (abs_nonneg _) h.ab 2
lemma Enc.cross (h : Enc x m e) {w : ℝ} (w0 : 0 < w) (a b : ℝ) : m * a * b - e * w / 2 * a ^ 2 - e / w / 2 * b ^ 2 ≤ x * a * b := by
  obtain ⟨c, rfl⟩ : ∃ c, b = w * c := ⟨b / w, by field_simp⟩
  --> ⊢ m * a * (w * c) - e * w / 2 * a ^ 2 - e / w / 2 * (w * c) ^ 2 ≤ x * a * (w * c)
  rw [show e / w / 2 * (w * c) ^ 2 = e * w / 2 * c ^ 2 by field_simp]
  --> ⊢ m * a * (w * c) - e * w / 2 * a ^ 2 - e * w / 2 * c ^ 2 ≤ x * a * (w * c)
  linear_combination w * (a + c) ^ 2 / 4 * h.l + w * (a - c) ^ 2 / 4 * h.u
lemma mlo {a b : ℝ} (c : ℝ) (h : a ≤ x) (k : x ≤ b) : min (c * a) (c * b) ≤ c * x := by
  rcases le_total 0 c with e | e
  · exact min_le_of_left_le (by nlinarith)
  · exact min_le_of_right_le (by nlinarith)
lemma mhi {a b : ℝ} (c : ℝ) (h : a ≤ x) (k : x ≤ b) : c * x ≤ max (c * a) (c * b) := by simpa using mlo (-c) h k
end
lemma findc (a : ℕ → ℝ) {x} (i n : ℕ) (h : a i ≤ x) (k : x ≤ a (i + n + 1)) : ∃ j, i ≤ j ∧ j ≤ i + n ∧ a j ≤ x ∧ x ≤ a (j + 1) := by
  induction n with
  --> k : x ≤ a (i + 0 + 1)  ⊢ ∃ j, i ≤ j ∧ j ≤ i + 0 ∧ a j ≤ x ∧ x ≤ a (j + 1)
  | zero => exact ⟨i, le_rfl, le_rfl, h, k⟩
  | succ n ih =>
    --> ih : x ≤ a (i + n + 1) → ∃ j, i ≤ j ∧ j ≤ i + n ∧ a j ≤ x ∧ x ≤ a (j + 1)
    --> k : x ≤ a (i + (n + 1) + 1)  ⊢ ∃ j, i ≤ j ∧ j ≤ i + (n + 1) ∧ a j ≤ x ∧ x ≤ a (j + 1)
    rcases le_total x (a (i + n + 1)) with e | e
    --> e : x ≤ a (i + n + 1)
    · obtain ⟨j, p, q, r⟩ := ih e; /-> j : ℕ;  p : i ≤ j;  q : j ≤ i + n;  r : a j ≤ x ∧ x ≤ a (j + 1) -/ exact ⟨j, p, by omega, r⟩
    --> e : a (i + n + 1) ≤ x
    · exact ⟨i + n + 1, by omega, le_rfl, e, k⟩
def FC (i : ℕ) (r : ℝ) : Prop := i < nf ∧ rr i ≤ r ∧ r ≤ rr (i + 1)
def CC (i : ℕ) (r : ℝ) : Prop := i < nc ∧ rc i ≤ r ∧ r ≤ rc (i + 1)
def dg (r : ℝ) : ℝ := ff 0 r + 2 * (ff 1 r * r ^ 2)
def gg (r : ℝ) : ℝ := r * ff 0 r
def self1 (r : ℝ) : ℝ := ∑ k ∈ Finset.range 6, (cen k * ff (13 + k) r + ff (13 + k) r ^ 2 / 2 + ff (19 + k) r ^ 2 / 2 + ff (25 + k) r ^ 2 / 3)
variable (H : Facts)
include H
lemma rr0 (i) (h : i ≤ nf) : 0 ≤ rr i := by
  induction i with
  --> h : 0 ≤ nf  ⊢ 0 ≤ rr 0
  | zero => exact H.2.1.1.ge
  --> ih : i ≤ nf → 0 ≤ rr i;  h : i + 1 ≤ nf  ⊢ 0 ≤ rr (i + 1)
  | succ i ih => exact (ih (by omega)).trans (H.2.1.2.2 i h).le
lemma rcs {i j} (h : i < j) (k : j ≤ nc) : rc i < rc j := by
  have a (i j : ℕ) (h : i + 1 ≤ j) : j ≤ nf → rr i < rr j := by
    induction j, h using Nat.le_induction with
    --> h : i✝ < j✝  ⊢ i + 1 ≤ nf → rr i < rr (i + 1)
    | base => exact H.2.1.2.2 i
    --> h : i✝ < j✝¹;  k : j✝¹ ≤ nc;  ih : j ≤ nf → rr i < rr j  ⊢ j + 1 ≤ nf → rr i < rr (j + 1)
    | succ j _ ih => exact fun k => (ih (by omega)).trans (H.2.1.2.2 j k)
  exact a _ _ (by omega) (by unfold nf; /-> ⊢ j * 128 ≤ nc * 128 -/ omega)
lemma rc0 (i) (h : i ≤ nc) : 0 ≤ rc i := rr0 H _ (by unfold nf; /-> ⊢ i * 128 ≤ nc * 128 -/ omega)
lemma rate0 {f k} (h : f < 31) (hk : k < terms f) : 0 ≤ rate f k := by
  have := H.2.2.1 f h k hk; /-> this : 1 ≤ rate f k * if f < 5 then 2.625 ^ 2 else 2.625 -/ split_ifs at this <;> linarith
lemma fn_z (f d) (h : f < 31) {x : ℝ} (hx : (if f < 5 then 2.625 ^ 2 else 2.625) ≤ x) : fn f d x = 0 :=
  Finset.sum_eq_zero fun k hk => by
    --> ⊢ coef f k * (-rate f k) ^ d * Td d (expo f k) (1 - rate f k * x) = 0
    rw [Finset.mem_range] at hk
    --> hk : k < terms f
    rw [(Td_p _ _).2.2 _ (sub_nonpos.2 ((H.2.2.1 f h k hk).trans (mul_le_mul_of_nonneg_left hx (rate0 H h hk)))), mul_zero]
lemma ff_z {r : ℝ} (hr : 2.625 ≤ r) (f) (h : f < 31) : ff f r = 0 := by
  have : 2.625 ^ 2 ≤ r ^ 2 := by gcongr
  unfold ff; split_ifs with a b
  --> a : f < 3  ⊢ fn 0 f (r ^ 2) = 0
  · exact fn_z H _ _ (by omega) this
  --> a : ¬f < 3;  b : f < 5  ⊢ fn 3 (f - 3) (r ^ 2) = 0
  · exact fn_z H _ _ (by omega) this
  --> a : ¬f < 3;  b : ¬f < 5  ⊢ fn f 0 r = 0
  · exact fn_z H _ _ h (by rwa [if_neg b])
lemma G_d (x) : HasDerivAt (fn 0 0) (fn 0 1 x) x := fn_d 0 0 (fun k h => by have := H.2.2.2.1.1 k h; omega) x
lemma fine {i r} (c : FC i r) (f) (h : f < 31 := by omega) : lo f i ≤ ff f r ∧ ff f r ≤ hi f i := by
  have p s f d (h : f < 31) {x y} (e : x ≤ y) : part s f d y ≤ part s f d x := by
    rw [part_e, part_e]
    --> ⊢ ∑ k ∈ Finset.range (terms f), max (s * (coef f k * (-rate f k) ^ d)) 0 * Td d (expo f k) (1 - rate f k * y) ≤ ∑ k ∈ Finset.range (terms f), max (s * (coef f k * (-rate f k) ^ d)) 0 * Td d (expo f k) (1 - rate f k * x)
    exact Finset.sum_le_sum fun k hk => mul_le_mul_of_nonneg_left ((Td_p _ _).2.1 (by have := rate0 H h (Finset.mem_range.1 hk); gcongr)) (le_max_right _ _)
  have q s {x y} (z : 0 ≤ x) (e : x ≤ y) : parts s f y ≤ parts s f x := by
    unfold parts; /-> ⊢ (if f < 3 then part s 0 f (y ^ 2) else if f < 5 then part s 3 (f - 3) (y ^ 2) else part s f 0 y) ≤ if f < 3 then part s 0 f (x ^ 2) else if f < 5 then part s 3 (f - 3) (x ^ 2) else part s f 0 x -/ split_ifs <;> exact p _ _ _ (by omega) (by gcongr)
  have z := rr0 H i c.1.le
  --> z : 0 ≤ rr i
  rw [ffe]; /-> ⊢ lo f i ≤ parts 1 f r - parts (-1) f r ∧ parts 1 f r - parts (-1) f r ≤ hi f i -/ exact ⟨sub_le_sub (q _ (z.trans c.2.1) c.2.2) (q _ z c.2.1), sub_le_sub (q _ z c.2.1) (q _ (z.trans c.2.1) c.2.2)⟩
lemma dg_lo {i r} (c : FC i r) : dglo i ≤ dg r := by
  have z := rr0 H i c.1.le
  --> z : 0 ≤ rr i
  have := mlo (lo 1 i) (pow_le_pow_left₀ z c.2.1 2) (pow_le_pow_left₀ (z.trans c.2.1) c.2.2 2)
  --> this : min (lo 1 i * rr i ^ 2) (lo 1 i * rr (i + 1) ^ 2) ≤ lo 1 i * r ^ 2
  unfold dglo dg; /-> ⊢ lo 0 i + 2 * min (lo 1 i * rr i ^ 2) (lo 1 i * rr (i + 1) ^ 2) ≤ ff 0 r + 2 * (ff 1 r * r ^ 2) -/ linear_combination 2 * this + (fine H c 0).1 + 2 * r ^ 2 * (fine H c 1).1
lemma coarse {i r} (c : CC i r) : (clo 0 i ≤ gg r ∧ gg r ≤ chi 0 i) ∧ clo 1 i ≤ dg r ∧ 0 ≤ ff 0 r ∧ ∀ f, 3 ≤ f ∧ f < 31 → clo f i ≤ ff f r ∧ ff f r ≤ chi f i := by
  obtain ⟨j, a, b, e⟩ := findc rr (i * 128) 127 c.2.1 (by rw [show i * 128 + 127 + 1 = (i + 1) * 128 by omega]; /-> ⊢ r ≤ rr ((i + 1) * 128) -/ exact c.2.2)
  --> j : ℕ;  a : i * 128 ≤ j;  b : j ≤ i * 128 + 127;  e : rr j ≤ r ∧ r ≤ rr (j + 1)
  have k : FC j r := ⟨by have := c.1; unfold nf; omega, e⟩
  obtain rfl : j / 128 = i := by omega
  --> ⊢ (clo 0 (j / 128) ≤ gg r ∧ gg r ≤ chi 0 (j / 128)) ∧ clo 1 (j / 128) ≤ dg r ∧ 0 ≤ ff 0 r ∧ ∀ (f : ℕ), 3 ≤ f ∧ f < 31 → clo f (j / 128) ≤ ff f r ∧ ff f r ≤ chi f (j / 128)
  obtain ⟨h0, h1, h2, h3, h4⟩ := H.2.2.2.2.1 j k.1
  --> h0 : 0 ≤ lo 0 j;  h1 : clo 0 (j / 128) ≤ rr j * lo 0 j;  h2 : rr (j + 1) * hi 0 j ≤ chi 0 (j / 128)
  --> h3 : clo 1 (j / 128) ≤ dglo j
  --> h4 : ∀ f < 28, clo (f + 3) (j / 128) ≤ lo (f + 3) j ∧ hi (f + 3) j ≤ chi (f + 3) (j / 128)
  have z := rr0 H j k.1.le
  --> z : 0 ≤ rr j
  obtain ⟨g1, g2⟩ := fine H k 0
  --> g1 : lo 0 j ≤ ff 0 r;  g2 : ff 0 r ≤ hi 0 j
  refine ⟨⟨h1.trans (mul_le_mul e.1 g1 h0 (by linarith)), (mul_le_mul e.2 g2 (by linarith) (by linarith)).trans h2⟩, h3.trans (dg_lo H k), by linarith, fun f hf => ?_⟩
  --> f : ℕ;  hf : 3 ≤ f ∧ f < 31
  obtain ⟨m, rfl⟩ := Nat.exists_eq_add_of_le' hf.1
  --> m : ℕ;  hf : 3 ≤ m + 3 ∧ m + 3 < 31
  --> ⊢ clo (m + 3) (j / 128) ≤ ff (m + 3) r ∧ ff (m + 3) r ≤ chi (m + 3) (j / 128)
  exact ⟨(h4 m (by omega)).1.trans (fine H k _ hf.2).1, (fine H k _ hf.2).2.trans (h4 m (by omega)).2⟩
lemma exC {r : ℝ} (h : 0 ≤ r) (k : r ≤ 2.625) : ∃ i, CC i r := by
  have := H.1.1
  --> this : 0 < nc
  obtain ⟨j, a, b, e⟩ := findc rc 0 (nc - 1) (H.2.1.1.trans_le h) (by rw [show 0 + (nc - 1) + 1 = nc by omega]; /-> ⊢ r ≤ rc nc -/ exact k.trans H.2.1.2.1.ge)
  --> j : ℕ;  a : 0 ≤ j;  b : j ≤ 0 + (nc - 1);  e : rc j ≤ r ∧ r ≤ rc (j + 1)
  exact ⟨j, by omega, e⟩
lemma GF0 {r : ℝ} (h : 0 ≤ r) : 0 ≤ ff 0 r ∧ 0 ≤ ff 3 r := by
  rcases le_total r 2.625 with k | k
  --> k : r ≤ 2.625
  · obtain ⟨i, c⟩ := exC H h k
    --> i : ℕ;  c : CC i r
    exact ⟨(coarse H c).2.2.1, (H.2.2.2.2.2.1 i c.1).2.1.trans ((coarse H c).2.2.2 3 (by omega)).1⟩
  --> k : 2.625 ≤ r
  · simp [ff_z H k]
end
noncomputable section
open MeasureTheory Filter Topology Function
open scoped RealInnerProductSpace ContDiff
set_option maxHeartbeats 1000000
open Numerics
def pf (r : ℝ) : ℝ := dg r + ff 3 r / 2 + par 3 / 2
def qf (r : ℝ) : ℝ := ff 0 r + ff 3 r / 2 + par 3 / 2
def bf (r : ℝ) : ℝ := 5 * ff 1 r + 2 * (r * (r * ff 2 r)) + ff 4 r
def U0 (r : ℝ) : ℝ := par 0 - ff 5 r - self1 r
def U1 (r : ℝ) : ℝ := -8 * (ff 0 r + ff 3 r) - par 1 * dV r
@[fun_prop] lemma pf_c : Continuous pf := by unfold pf dg; /-> ⊢ Continuous fun r => ff 0 r + 2 * (ff 1 r * r ^ 2) + ff 3 r / 2 + par 3 / 2 -/ fun_prop
@[fun_prop] lemma qf_c : Continuous qf := by unfold qf; /-> ⊢ Continuous fun r => ff 0 r + ff 3 r / 2 + par 3 / 2 -/ fun_prop
@[fun_prop] lemma bf_c : Continuous bf := by unfold bf; /-> ⊢ Continuous fun r => 5 * ff 1 r + 2 * (r * (r * ff 2 r)) + ff 4 r -/ fun_prop
@[fun_prop] lemma U0_c : Continuous U0 := by unfold U0 self1; /-> ⊢ Continuous fun r => par 0 - ff 5 r - ∑ k ∈ Finset.range 6, (cen k * ff (13 + k) r + ff (13 + k) r ^ 2 / 2 + ff (19 + k) r ^ 2 / 2 + ff (25 + k) r ^ 2 / 3) -/ fun_prop
@[fun_prop] lemma dV_c : Continuous dV := by unfold dV; /-> ⊢ Continuous fun r => 8 - 12 * min (r / 571e-7) 1 + 4 * min (r / 571e-7) 1 ^ 3 -/ fun_prop
@[fun_prop] lemma U1_c : Continuous U1 := by unfold U1; /-> ⊢ Continuous fun r => -8 * (ff 0 r + ff 3 r) - par 1 * dV r -/ fun_prop
def form (l : ℕ) (r u d : ℝ) : ℝ := r ^ 2 * pf r * d ^ 2 + r ^ 3 * bf r * u * d + (r ^ 2 * U0 r + r * U1 r + 2 * l * qf r) * u ^ 2
def lin (l e i : ℕ) (r : ℝ) : ℝ := sv l e i + sd l e i * (r - rr i)
lemma dV_a {x y : ℝ} (h : 0 ≤ x) (k : x ≤ y) : dV y ≤ dV x := by
  have a : 0 ≤ min (x / 0.0000571) 1 := by positivity
  have b : min (x / 0.0000571) 1 ≤ min (y / 0.0000571) 1 := by gcongr
  have c := min_le_right (y / 0.0000571) 1
  --> c : min (y / 571e-7) 1 ≤ 1
  unfold dV; generalize min (x / 0.0000571) 1 = s at *; generalize min (y / 0.0000571) 1 = t at *
  --> s : ℝ;  a : 0 ≤ s;  t : ℝ;  c : t ≤ 1;  b : s ≤ t  ⊢ 8 - 12 * t + 4 * t ^ 3 ≤ 8 - 12 * s + 4 * s ^ 3
  have : s ^ 2 + s * t + t ^ 2 ≤ 3 := by nlinarith
  nlinarith [mul_le_mul_of_nonneg_left this (sub_nonneg.2 b)]
def dSt (l i : ℕ) (r u d : ℝ) (y : ℕ → ℝ) : ℝ := sd l 0 i * (r * u) ^ 2 + 2 * lin l 0 i r * (r * u) * (u + r * d) +
  ∑ k ∈ Finset.range (Numerics.rank l), (2 * (r * lin l (k + 1) i r) * (r * ff (6 + k) r) * (r * u) ^ 2 + 2 * (r * lin l (k + 1) i r) * (r * d) * y k +
    (4 * lin l (k + 1) i r + 2 * (r * (sd l (k + 1) i + ∑ j ∈ Finset.range (Numerics.rank l), lin l (ix k j) i r * ff (6 + j) r))) * (r * u) * y k +
    ∑ j ∈ Finset.range (Numerics.rank l), y k * sd l (ix k j) i * y j)
def St (K : ℕ) (s : ℕ → ℝ) (r u : ℝ) (y : ℕ → ℝ) : ℝ := s 0 * (r * u) ^ 2 + (∑ k ∈ Finset.range K, 2 * (r * (r * u) * s (k + 1) * y k) + ∑ k ∈ Finset.range K, ∑ j ∈ Finset.range K, y k * s (ix k j) * y j)
lemma St_d (l i) {u : ℝ → ℝ} {y : ℝ → ℕ → ℝ} {d r} (hu : HasDerivAt u d r) (hy : ∀ k, HasDerivAt (fun r => y r k) (r ^ 2 * ff (6 + k) r * u r) r) :
    HasDerivAt (fun r => St (Numerics.rank l) (fun e => lin l e i r) r (u r) (y r)) (dSt l i r (u r) d (y r)) r := by
  have x := hasDerivAt_id' r
  --> x : HasDerivAt (fun x => x) 1 r
  have s e : HasDerivAt (fun r => lin l e i r) (sd l e i) r := (((x.sub_const _).const_mul _).const_add _).congr_deriv (mul_one _)
  unfold St dSt
  generalize Finset.range (Numerics.rank l) = S
  --> S : Finset ℕ  ⊢ (long)
  refine (((s 0).fun_mul ((x.fun_mul hu).fun_pow 2)).fun_add ((HasDerivAt.fun_sum (u := S) fun k _ => (((x.fun_mul (x.fun_mul hu)).fun_mul (s (k + 1))).fun_mul (hy k)).const_mul 2).fun_add
    (HasDerivAt.fun_sum (u := S) fun k _ => HasDerivAt.fun_sum (u := S) fun j _ => ((hy k).fun_mul (s (ix k j))).fun_mul (hy j)))).congr_deriv ?_
  congr 1; /-> ⊢ sd l 0 i * (r * u r) ^ 2 + lin l 0 i r * (↑2 * (r * u r) ^ (2 - 1) * (1 * u r + r * d)) = sd l 0 i * (r * u r) ^ 2 + 2 * lin l 0 i r * (r * u r) * (u r + r * d) -/ · simp; /-> ⊢ lin l 0 i r * (2 * (r * u r) * (u r + r * d)) = 2 * lin l 0 i r * (r * u r) * (u r + r * d) -/ ring
  have sw (f g h : ℕ → ℕ → ℝ) : ∑ k ∈ S, ∑ j ∈ S, (f k j + g k j + h k j) = ∑ k ∈ S, ∑ j ∈ S, (f j k + g k j + h k j) := by
    simp only [Finset.sum_add_distrib]; /-> ⊢ ∑ x ∈ S, ∑ x_1 ∈ S, f x x_1 + ∑ x ∈ S, ∑ x_1 ∈ S, g x x_1 + ∑ x ∈ S, ∑ x_1 ∈ S, h x x_1 = ∑ x ∈ S, ∑ x_1 ∈ S, f x_1 x + ∑ x ∈ S, ∑ x_1 ∈ S, g x x_1 + ∑ x ∈ S, ∑ x_1 ∈ S, h x x_1 -/ rw [Finset.sum_comm (f := f)]
  conv_lhs => enter [2, 2, k, 2, j]; rw [add_mul]
  rw [sw, ← Finset.sum_add_distrib]; refine Finset.sum_congr rfl fun k _ => ?_
  --> k : ℕ;  x✝ : k ∈ S  ⊢ (long)
  rw [Finset.sum_congr (s₁ := S) rfl (g := fun j => 2 * r ^ 2 * u r * y r k * (lin l (ix k j) i r * ff (6 + j) r) + y r k * sd l (ix k j) i * y r j)]
  · rw [Finset.sum_add_distrib, ← Finset.mul_sum]; ring
  --> ⊢ ∀ x ∈ S, r ^ 2 * ff (6 + x) r * u r * lin l (ix x k) i r * y r k + y r k * sd l (ix k x) i * y r x + y r k * lin l (ix k x) i r * (r ^ 2 * ff (6 + x) r * u r) = 2 * r ^ 2 * u r * y r k * (lin l (ix k x) i r * ff (6 + x) r) + y r k * sd l (ix k x) i * y r x
  · intro j _; rw [show ix j k = ix k j by unfold ix; rw [max_comm, min_comm]]; /-> j : ℕ;  a✝ : j ∈ S  ⊢ r ^ 2 * ff (6 + j) r * u r * lin l (ix k j) i r * y r k + y r k * sd l (ix k j) i * y r j + y r k * lin l (ix k j) i r * (r ^ 2 * ff (6 + j) r * u r) = 2 * r ^ 2 * u r * y r k * (lin l (ix k j) i r * ff (6 + j) r) + y r k * sd l (ix k j) i * y r j -/ ring
lemma mat_q {l i} (h : psd (Numerics.rank l + 2) fun a b => mat l i a b) (a b : ℝ) (y : ℕ → ℝ) :
    0 ≤ d0 l i * a ^ 2 + am l i * a * b + d1 l i * b ^ 2 + ∑ k ∈ Finset.range (Numerics.rank l), (a * bm l i k * y k + b * cm l i k * y k + (∑ j ∈ Finset.range (Numerics.rank l), y k * sd l (ix k j) i * y j - y k * d2 l i k * y k)) := by
  have := h fun k => if k = 0 then a else if k = 1 then b else y (k - 2)
  --> this : 0 ≤ ∑ i_1 ∈ Finset.range (rank l + 2), ∑ j ∈ Finset.range (rank l + 2), (if i_1 = 0 then a else if i_1 = 1 then b else y (i_1 - 2)) * (fun a b => mat l i a b) i_1 j * if j = 0 then a else if j = 1 then b else y (j - 2)
  simp only [Finset.sum_range_succ'] at this
  generalize Finset.range (Numerics.rank l) = S at *
  --> S : Finset ℕ  ⊢ 0 ≤ … + ∑ k ∈ S, (… + (∑ j ∈ S, y k * sd l (ix k j) i * y j - y k * d2 l i k * y k))
  simp [mat, mul_sub, sub_mul, Finset.sum_add_distrib] at this ⊢
  --> this : 0 ≤ ∑ x ∈ S, ∑ x_1 ∈ S, y x * sd l (ix x x_1) i * y x_1 - ∑ x ∈ S, y x * d2 l i x * y x + (∑ x ∈ S, b * cm l i x * y x + b * d1 l i * b) + (∑ x ∈ S, a * bm l i x * y x + a * am l i * b + a * d0 l i * a)
  --> ⊢ 0 ≤ … + (∑ x ∈ S, a * bm l i x * y x + ∑ x ∈ S, b * cm l i x * y x + (∑ x ∈ S, ∑ j ∈ S, y x * sd l (ix x j) i * y j - ∑ x ∈ S, y x * d2 l i x * y x))
  linarith
variable (H : Facts)
include H
lemma lin_e {i r} (c : FC i r) (l e) : Enc (lin l e i r) (sm l e i) (sr l e i) := by
  have p := sub_pos.2 (H.2.1.2.2 i c.1)
  --> p : 0 < rr (i + 1) - rr i
  have k : sv l e (i + 1) = sv l e i + sd l e i * (rr (i + 1) - rr i) := by unfold sd; field_simp; /-> ⊢ sv l e (i + 1) = sv l e i + (sv l e (i + 1) - sv l e i) -/ ring
  have := (encI c.2).ca (sd l e i)
  --> this : Enc (sd l e i * r) (sd l e i * md (rr i) (rr (i + 1))) (|sd l e i| * rd (rr i) (rr (i + 1)))
  unfold Enc lin sm sr md rd at *
  --> this : |sd l e i * r - sd l e i * ((rr i + rr (i + 1)) / 2)| ≤ |sd l e i| * (|rr (i + 1) - rr i| / 2)
  --> ⊢ |sv l e i + sd l e i * (r - rr i) - (sv l e i + sv l e (i + 1)) / 2| ≤ |sv l e (i + 1) - sv l e i| / 2
  rw [k, add_sub_cancel_left, abs_mul, mul_div_assoc]; convert this using 2; /-> ⊢ sv l e i + sd l e i * (r - rr i) - (sv l e i + (sv l e i + sd l e i * (rr (i + 1) - rr i))) / 2 = sd l e i * r - sd l e i * ((rr i + rr (i + 1)) / 2) -/ ring
lemma cellp {i r} (c : FC i r) (r0 : 0 < r) {l} (hl : l < 2) (u d y) : 0 ≤ form l r u d + dSt l i r u d y := by
  have X : Enc r (xm i) (xr i) := encI c.2
  have F f (h : f < 31) : Enc (ff f r) (fm f i) (fr f i) := encI (fine H c f h)
  have S := lin_e H c l
  --> S : ∀ (e : ℕ), Enc (lin l e i r) (sm l e i) (sr l e i)
  have K : Numerics.rank l ≤ 7 := by unfold Numerics.rank; /-> ⊢ (if l = 0 then 7 else 0) ≤ 7 -/ split_ifs <;> omega
  have w e : 0 < ww l e i := Real.exp_pos _
  have z := rr0 H i c.1.le
  --> z : 0 ≤ rr i
  have A : Enc (r * bf r + 2 * lin l 0 i r) (am l i) (ar l i) := (X.mul ((((F 1 (by omega)).c 5).add ((X.mul (X.mul (F 2 (by omega)))).c 2)).add (F 4 (by omega)))).add ((S 0).c 2)
  have B k : Enc _ (bm l i k) (br l i k) := (X.mul (S (k + 1))).c 2
  --> B : ∀ (k : ℕ), Enc (2 * (r * lin l (k + 1) i r)) (bm l i k) (br l i k)
  have C k : Enc _ (cm l i k) (cr l i k) := ((S (k + 1)).c 4).add ((X.mul ((enc0 (sd l (k + 1) i)).add (Enc.sum (Numerics.rank l) fun j hj => (S (ix k j)).mul (F (6 + j) (by omega))))).c 2)
  --> C : ∀ (k : ℕ), Enc (4 * lin l (k + 1) i r + 2 * (r * (sd l (k + 1) i + ∑ k_1 ∈ Finset.range (rank l), lin l (ix k k_1) i r * ff (6 + k_1) r))) (cm l i k) (cr l i k)
  have p : plo i ≤ pf r := by unfold plo pf; /-> ⊢ dglo i + lo 3 i / 2 + par 3 / 2 ≤ dg r + ff 3 r / 2 + par 3 / 2 -/ linarith [dg_lo H c, (fine H c 3).1]
  have U : ulo i ≤ U0 r := by
    unfold ulo U0 self1; refine sub_le_sub (by linarith [(fine H c 5).2]) (Finset.sum_le_sum fun k hk => ?_)
    --> k : ℕ;  hk : k ∈ Finset.range 6
    --> ⊢ cen k * ff (13 + k) r + ff (13 + k) r ^ 2 / 2 + ff (19 + k) r ^ 2 / 2 + ff (25 + k) r ^ 2 / 3 ≤ cen k * fm (13 + k) i + |cen k| * fr (13 + k) i + sqh (13 + k) i / 2 + sqh (19 + k) i / 2 + sqh (25 + k) i / 3
    rw [Finset.mem_range] at hk; unfold sqh
    --> hk : k < 6
    --> ⊢ … ≤ … + (|fm (13 + k) i| + fr (13 + k) i) ^ 2 / 2 + (|fm (19 + k) i| + fr (19 + k) i) ^ 2 / 2 + (|fm (25 + k) i| + fr (25 + k) i) ^ 2 / 3
    linarith [((F (13 + k) (by omega)).ca (cen k)).u, (F (13 + k) (by omega)).sq, (F (19 + k) (by omega)).sq, (F (25 + k) (by omega)).sq]
  have s : r * sing l i ≤ r * (2 * lin l 0 i r + U1 r) + 2 * l * qf r := by
    have g := GF0 H r0.le; have e := H.1.2.2.2.2; have f0 := fine H c 0; have f3 := fine H c 3
    --> g : 0 ≤ ff 0 r ∧ 0 ≤ ff 3 r;  e : 0 < par 3;  f0 : lo 0 i ≤ ff 0 r ∧ ff 0 r ≤ hi 0 i
    --> f3 : lo 3 i ≤ ff 3 r ∧ ff 3 r ≤ hi 3 i
    have a : max (lo 0 i + lo 3 i / 2) 0 / rr (i + 1) ≤ qf r / r := div_le_div₀ (by unfold qf; linarith) (by unfold qf; apply max_le <;> linarith) r0 c.2.2
    rw [le_div_iff₀ r0] at a
    --> a : max (lo 0 i + lo 3 i / 2) 0 / rr (i + 1) * r ≤ qf r
    have b := mul_le_mul_of_nonneg_left (dV_a z c.2.1) H.1.2.2.1.le
    --> b : par 1 * dV r ≤ par 1 * dV (rr i)
    unfold sing U1; /-> ⊢ r * (2 * (sm l 0 i - sr l 0 i) - 8 * (hi 0 i + hi 3 i) - par 1 * dV (rr i) + 2 * ↑l * (max (lo 0 i + lo 3 i / 2) 0 / rr (i + 1))) ≤ r * (2 * lin l 0 i r + (-8 * (ff 0 r + ff 3 r) - par 1 * dV r)) + 2 * ↑l * qf r -/ linear_combination 2 * (l:ℝ) * a + r * (b + 2 * (S 0).l + 8 * f0.2 + 8 * f3.2)
  have s2 : (if i = 0 then sing l i / rr (i + 1) else min (sing l i / rr (i + 1)) (sing l i / rr i)) * r ≤ sing l i := by
    rw [← le_div_iff₀ r0]; have ⟨c0, c1, c2⟩ := c
    --> c0 : i < nf;  c1 : rr i ≤ r;  c2 : r ≤ rr (i + 1)
    --> ⊢ (if i = 0 then sing l i / rr (i + 1) else min (sing l i / rr (i + 1)) (sing l i / rr i)) ≤ sing l i / r
    split_ifs with e
    --> e : i = 0  ⊢ sing l i / rr (i + 1) ≤ sing l i / r
    · subst e; have := (H.2.2.2.2.2.2.1 l hl).1; gcongr
    --> e : ¬i = 0  ⊢ min (sing l i / rr (i + 1)) (sing l i / rr i) ≤ sing l i / r
    · obtain ⟨j, rfl⟩ := Nat.exists_eq_add_one_of_ne_zero e
      --> j : ℕ;  c : FC (j + 1) r;  X : Enc r (xm (j + 1)) (xr (j + 1))
      --> F : ∀ f < 31, Enc (ff f r) (fm f (j + 1)) (fr f (j + 1))
      --> S : ∀ (e : ℕ), Enc (lin l e (j + 1) r) (sm l e (j + 1)) (sr l e (j + 1))
      --> w : ∀ (e : ℕ), 0 < ww l e (j + 1);  z : 0 ≤ rr (j + 1)
      --> A : Enc (r * bf r + 2 * lin l 0 (j + 1) r) (am l (j + 1)) (ar l (j + 1))
      --> B : ∀ (k : ℕ), Enc (2 * (r * lin l (k + 1) (j + 1) r)) (bm l (j + 1) k) (br l (j + 1) k)
      --> C : ∀ (k : ℕ), Enc (4 * lin l (k + 1) (j + 1) r + 2 * (r * (sd l (k + 1) (j + 1) + ∑ k_1 ∈ Finset.range (rank l), lin l (ix k k_1) (j + 1) r * ff (6 + k_1) r))) (cm l (j + 1) k) (cr l (j + 1) k)
      --> p : plo (j + 1) ≤ pf r;  U : ulo (j + 1) ≤ U0 r
      --> s : r * sing l (j + 1) ≤ r * (2 * lin l 0 (j + 1) r + U1 r) + 2 * ↑l * qf r;  c0 : j + 1 < nf
      --> c1 : rr (j + 1) ≤ r;  c2 : r ≤ rr (j + 1 + 1);  e : ¬j + 1 = 0
      --> ⊢ min (sing l (j + 1) / rr (j + 1 + 1)) (sing l (j + 1) / rr (j + 1)) ≤ sing l (j + 1) / r
      have := (rr0 H j (by omega)).trans_lt (H.2.1.2.2 j (by omega))
      --> this : 0 < rr (j + 1)
      simp only [div_eq_mul_inv]; /-> ⊢ min (sing l (j + 1) * (rr (j + 1 + 1))⁻¹) (sing l (j + 1) * (rr (j + 1))⁻¹) ≤ sing l (j + 1) * r⁻¹ -/ exact mlo _ (inv_anti₀ r0 c2) (inv_anti₀ this c1)
  have m := mat_q (H.2.2.2.2.2.2.2.1 i c.1 l hl) (r * d) (r * u) y
  --> m : 0 ≤ d0 l i * (r * d) ^ 2 + am l i * (r * d) * (r * u) + d1 l i * (r * u) ^ 2 + ∑ k ∈ Finset.range (rank l), (r * d * bm l i k * y k + r * u * cm l i k * y k + (∑ j ∈ Finset.range (rank l), y k * sd l (ix k j) i * y j - y k * d2 l i k * y k))
  have t1 := Finset.sum_le_sum (s := Finset.range (Numerics.rank l)) fun k _ => (B k).cross (w 1) (r * d) (y k)
  --> t1 : ∑ i_1 ∈ Finset.range (rank l), (bm l i i_1 * (r * d) * y i_1 - br l i i_1 * ww l 1 i / 2 * (r * d) ^ 2 - br l i i_1 / ww l 1 i / 2 * y i_1 ^ 2) ≤ ∑ i_1 ∈ Finset.range (rank l), 2 * (r * lin l (i_1 + 1) i r) * (r * d) * y i_1
  have t2 := Finset.sum_le_sum (s := Finset.range (Numerics.rank l)) fun k _ => (C k).cross (w 2) (r * u) (y k)
  --> t2 : ∑ i_1 ∈ Finset.range (rank l), (cm l i i_1 * (r * u) * y i_1 - cr l i i_1 * ww l 2 i / 2 * (r * u) ^ 2 - cr l i i_1 / ww l 2 i / 2 * y i_1 ^ 2) ≤ ∑ i_1 ∈ Finset.range (rank l), (4 * lin l (i_1 + 1) i r + 2 * (r * (sd l (i_1 + 1) i + ∑ k ∈ Finset.range (rank l), lin l (ix i_1 k) i r * ff (6 + k) r))) * (r * u) * y i_1
  have t3 := Finset.sum_le_sum (s := Finset.range (Numerics.rank l)) fun k hk => ((B k).mul (X.mul (F (6 + k) (by have := Finset.mem_range.1 hk; omega)))).l
  --> t3 : ∑ i_1 ∈ Finset.range (rank l), (bm l i i_1 * (xm i * fm (6 + i_1) i) - mr (bm l i i_1) (br l i i_1) (xm i * fm (6 + i_1) i) (mr (xm i) (xr i) (fm (6 + i_1) i) (fr (6 + i_1) i))) ≤ ∑ i_1 ∈ Finset.range (rank l), 2 * (r * lin l (i_1 + 1) i r) * (r * ff (6 + i_1) r)
  have e k : y k * d2 l i k * y k = br l i k / ww l 1 i / 2 * y k ^ 2 + cr l i k / ww l 2 i / 2 * y k ^ 2 := by unfold d2; /-> ⊢ y k * (br l i k / ww l 1 i / 2 + cr l i k / ww l 2 i / 2) * y k = … -/ ring
  simp only [e, mul_comm (r * d) (bm _ _ _), mul_comm (r * u) (cm _ _ _)] at m
  --> m : 0 ≤ … + ∑ x ∈ Finset.range (rank l), (bm l i x * (r * d) * y x + cm l i x * (r * u) * y x + (∑ j ∈ Finset.range (rank l), y x * sd l (ix x j) i * y j - (br l i x / ww l 1 i / 2 * y x ^ 2 + cr l i x / ww l 2 i / 2 * y x ^ 2)))
  simp only [form, dSt, d0, d1, zlo, Finset.sum_add_distrib, Finset.sum_sub_distrib, ← Finset.sum_mul] at m t1 t2 t3 ⊢
  --> t1 : ∑ x ∈ Finset.range (rank l), bm l i x * (r * d) * y x - (∑ i_1 ∈ Finset.range (rank l), br l i i_1 * ww l 1 i / 2) * (r * d) ^ 2 - ∑ x ∈ Finset.range (rank l), br l i x / ww l 1 i / 2 * y x ^ 2 ≤ …
  --> t2 : ∑ x ∈ Finset.range (rank l), cm l i x * (r * u) * y x - (∑ i_1 ∈ Finset.range (rank l), cr l i i_1 * ww l 2 i / 2) * (r * u) ^ 2 - ∑ x ∈ Finset.range (rank l), cr l i x / ww l 2 i / 2 * y x ^ 2 ≤ …
  --> t3 : ∑ x ∈ Finset.range (rank l), bm l i x * (xm i * fm (6 + x) i) - ∑ x ∈ Finset.range (rank l), mr (bm l i x) (br l i x) (xm i * fm (6 + x) i) (mr (xm i) (xr i) (fm (6 + x) i) (fr (6 + x) i)) ≤ …
  --> ⊢ (long)
  linear_combination m + t1 + t2 + (r * u) ^ 2 * (t3 + U) + (r * d) ^ 2 * p + A.cross (w 0) (r * d) (r * u) + u ^ 2 * s + r * u ^ 2 * s2
lemma radial {l} (hl : l < 2) (u d : ℝ → ℝ) (dc : Continuous d) (ud : ∀ r, HasDerivAt u (d r) r) :
    0 ≤ (∫ r in 0..2.625, form l r (u r) (d r)) + ∑ k ∈ Finset.range (Numerics.rank l), (∫ r in 0..2.625, r ^ 2 * ff (6 + k) r * u r) ^ 2 := by
  have uc : Continuous u := continuous_iff_continuousAt.2 fun y => (ud y).continuousAt
  have ftc {f : ℝ → ℝ} (c : Continuous f) (r) := (c.integral_hasStrictDerivAt 0 r).hasDerivAt
  --> ftc : ∀ {f : ℝ → ℝ}, Continuous f → ∀ (r : ℝ), HasDerivAt (fun u => ∫ (x : ℝ) in 0..u, f x) (f r) r
  let y (x : ℝ) (k : ℕ) := ∫ r in 0..x, r ^ 2 * ff (6 + k) r * u r
  have key i (hi : i ≤ nf) : 0 ≤ (∫ r in 0..rr i, form l r (u r) (d r)) + St (Numerics.rank l) (fun e => sv l e i) (rr i) (u (rr i)) (y (rr i)) := by
    induction i with
    --> hi : 0 ≤ nf
    --> ⊢ 0 ≤ (∫ (r : ℝ) in 0..rr 0, form l r (u r) (d r)) + St (rank l) (fun e => sv l e 0) (rr 0) (u (rr 0)) (y (rr 0))
    | zero => simp [H.2.1.1, St, y]
    | succ i ih =>
      --> ih : i ≤ nf → 0 ≤ (∫ (r : ℝ) in 0..rr i, form l r (u r) (d r)) + St (rank l) (fun e => sv l e i) (rr i) (u (rr i)) (y (rr i))
      --> hi : i + 1 ≤ nf
      --> ⊢ 0 ≤ (∫ (r : ℝ) in 0..rr (i + 1), form l r (u r) (d r)) + St (rank l) (fun e => sv l e (i + 1)) (rr (i + 1)) (u (rr (i + 1))) (y (rr (i + 1)))
      have D r := (ftc (f := fun r => form l r (u r) (d r)) (by unfold form; fun_prop) r).fun_add (St_d l i (y := y) (ud r) fun k => ftc (f := fun r => r ^ 2 * ff (6 + k) r * u r) (by fun_prop) r)
      --> D : ∀ (r : ℝ), HasDerivAt (fun i_1 => (∫ (x : ℝ) in 0..i_1, form l x (u x) (d x)) + St (rank l) (fun e => lin l e i i_1) i_1 (u i_1) (y i_1)) (form l r (u r) (d r) + dSt l i r (u r) (d r) (y r)) r
      have p := H.2.1.2.2 i hi
      --> p : rr i < rr (i + 1)
      obtain ⟨r, hr, e⟩ := exists_hasDerivAt_eq_slope _ _ p (fun r _ => (D r).continuousAt.continuousWithinAt) fun r _ => D r
      --> r : ℝ;  hr : r ∈ Set.Ioo (rr i) (rr (i + 1))
      --> e : form l r (u r) (d r) + dSt l i r (u r) (d r) (y r) = ((∫ (x : ℝ) in 0..rr (i + 1), form l x (u x) (d x)) + St (rank l) (fun e => lin l e i (rr (i + 1))) (rr (i + 1)) (u (rr (i + 1))) (y (rr (i + 1))) - ((∫ (x : ℝ) in 0..rr i, form l x (u x) (d x)) + St (rank l) (fun e => lin l e i (rr i)) (rr i) (u (rr i)) (y (rr i)))) / (rr (i + 1) - rr i)
      have := cellp H ⟨hi, hr.1.le, hr.2.le⟩ ((rr0 H i (by omega)).trans_lt hr.1) hl (u r) (d r) (y r)
      --> this : 0 ≤ form l r (u r) (d r) + dSt l i r (u r) (d r) (y r)
      rw [e, le_div_iff₀ (sub_pos.2 p)] at this
      --> this : 0 * (rr (i + 1) - rr i) ≤ (∫ (x : ℝ) in 0..rr (i + 1), form l x (u x) (d x)) + St (rank l) (fun e => lin l e i (rr (i + 1))) (rr (i + 1)) (u (rr (i + 1))) (y (rr (i + 1))) - ((∫ (x : ℝ) in 0..rr i, form l x (u x) (d x)) + St (rank l) (fun e => lin l e i (rr i)) (rr i) (u (rr i)) (y (rr i)))
      simp only [lin, sd, div_mul_cancel₀ _ (sub_pos.2 p).ne', add_sub_cancel, sub_self, mul_zero, add_zero] at this
      --> this : 0 * (rr (i + 1) - rr i) ≤ … + St (rank l) (fun e => sv l e (i + 1)) (rr (i + 1)) (u (rr (i + 1))) (y (rr (i + 1))) - (… + St (rank l) (fun e => sv l e i) (rr i) (u (rr i)) (y (rr i)))
      linarith [ih (by omega)]
  obtain ⟨_, a, b⟩ := H.2.2.2.2.2.2.1 l hl
  --> left✝ : 0 ≤ sing l 0;  a : sv l 0 nf = 0
  --> b : ∀ k < rank l, sv l (k + 1) nf = 0 ∧ ∀ j < rank l, sv l (ix k j) nf = ↑(if k = j then 1 else 0)
  refine (key nf le_rfl).trans_eq ?_
  --> ⊢ (∫ (r : ℝ) in 0..rr nf, form l r (u r) (d r)) + St (rank l) (fun e => sv l e nf) (rr nf) (u (rr nf)) (y (rr nf)) = …
  rw [H.2.1.2.1]; congr 1
  --> ⊢ St (rank l) (fun e => sv l e nf) 2.625 (u 2.625) (y 2.625) = …
  simp only [St, a, zero_mul, zero_add, ← Finset.sum_add_distrib]
  --> ⊢ ∑ x ∈ Finset.range (rank l), (2 * (2.625 * (2.625 * u 2.625) * sv l (x + 1) nf * y 2.625 x) + ∑ x_1 ∈ Finset.range (rank l), y 2.625 x * sv l (ix x x_1) nf * y 2.625 x_1) = …
  refine Finset.sum_congr rfl fun k hk => ?_
  --> k : ℕ;  hk : k ∈ Finset.range (rank l)
  --> ⊢ 2 * (2.625 * (2.625 * u 2.625) * sv l (k + 1) nf * y 2.625 k) + ∑ x ∈ Finset.range (rank l), y 2.625 k * sv l (ix k x) nf * y 2.625 x = …
  obtain ⟨b, c⟩ := b k (Finset.mem_range.1 hk)
  --> b : sv l (k + 1) nf = 0;  c : ∀ j < rank l, sv l (ix k j) nf = ↑(if k = j then 1 else 0)
  rw [Finset.sum_eq_single_of_mem k hk fun j hj e => by simp [c j (Finset.mem_range.1 hj), e.symm], c k (Finset.mem_range.1 hk), b]
  --> ⊢ 2 * (2.625 * (2.625 * u 2.625) * 0 * y 2.625 k) + y 2.625 k * ↑(if k = k then 1 else 0) * y 2.625 k = …
  simp [y, sq]
lemma vnorm {k} (hk : k < 7) : ∫ r in (0:ℝ)..2.625, r ^ 2 * ff (6 + k) r ^ 2 ≤ vn k := by
  have c : Continuous fun r => r ^ 2 * ff (6 + k) r ^ 2 := by fun_prop
  have := intervalIntegral.sum_integral_adjacent_intervals (μ := volume) (a := rr) (n := nf) fun _ _ => c.intervalIntegrable _ _
  --> this : ∑ k_1 ∈ Finset.range nf, ∫ (x : ℝ) in rr k_1..rr (k_1 + 1), x ^ 2 * ff (6 + k) x ^ 2 = ∫ (x : ℝ) in rr 0..rr nf, x ^ 2 * ff (6 + k) x ^ 2
  rw [H.2.1.1, H.2.1.2.1] at this; rw [← this]
  --> this : … = ∫ (x : ℝ) in 0..2.625, x ^ 2 * ff (6 + k) x ^ 2
  --> ⊢ ∑ k_1 ∈ Finset.range nf, ∫ (x : ℝ) in rr k_1..rr (k_1 + 1), x ^ 2 * ff (6 + k) x ^ 2 ≤ vn k
  refine Finset.sum_le_sum fun i hi => ?_
  --> i : ℕ;  hi : i ∈ Finset.range nf
  --> ⊢ ∫ (x : ℝ) in rr i..rr (i + 1), x ^ 2 * ff (6 + k) x ^ 2 ≤ (rr (i + 1) - rr i) * (rr (i + 1) ^ 2 * sqh (6 + k) i)
  rw [Finset.mem_range] at hi
  --> hi : i < nf
  refine (intervalIntegral.integral_mono_on (H.2.1.2.2 i hi).le (c.intervalIntegrable _ _) intervalIntegrable_const fun r hr => ?_).trans_eq (intervalIntegral.integral_const _)
  --> r : ℝ;  hr : r ∈ Set.Icc (rr i) (rr (i + 1))
  --> ⊢ r ^ 2 * ff (6 + k) r ^ 2 ≤ rr (i + 1) ^ 2 * sqh (6 + k) i
  exact mul_le_mul (pow_le_pow_left₀ ((rr0 H i hi.le).trans hr.1) hr.2 2) (encI (fine H ⟨hi, hr⟩ (6 + k))).sq (sq_nonneg _) (sq_nonneg _)
end
noncomputable section
open MeasureTheory Filter Topology Function
open scoped RealInnerProductSpace ContDiff
set_option maxHeartbeats 1000000
open Numerics
lemma prec_ok {A D H q0 q1 m0 m1 k0 k1 k2 q m e : ℝ} (H0 : 0 ≤ H) (hq : 0 ≤ q0) (ql : q0 ≤ q) (qu : q ≤ q1) (q1p : 0 < q1) (hm : 0 ≤ m0) (ml : m0 ≤ m) (mu : m ≤ m1) (dp : 0 < q + m * e) (n) :
    ∀ e0 e1, 0 ≤ e0 → e0 ≤ e → e ≤ e1 → e0 < e1 → 0 < m1 → «prec» n A D H q0 q1 m0 m1 k0 k1 k2 e0 e1 = 0 →
    (k0 + k1 * (1 - e) + k2 * (1 - e) ^ 2) * √(q + m * e) ≤ A + D * (q / (q + m * e)) + H * (e / (q + m * e)) := by
  induction n with
  --> ⊢ ∀ (e0 e1 : ℝ), 0 ≤ e0 → e0 ≤ e → e ≤ e1 → e0 < e1 → 0 < m1 → prec 0 A D H q0 q1 m0 m1 k0 k1 k2 e0 e1 = 0 → …
  | zero => intro _ _ _ _ _ _ _ h; rw [Numerics.prec] at h; /-> a✝⁴ : 0 ≤ e0✝;  a✝³ : e0✝ ≤ e;  a✝² : e ≤ e1✝;  a✝¹ : e0✝ < e1✝;  a✝ : 0 < m1;  h : (if 0 = 0 then 1 else if 0 < ptest A D H q0 q1 m0 m1 k0 k1 k2 e0✝ e1✝ then 0 else prec (0 - 1) A D H q0 q1 m0 m1 k0 k1 k2 e0✝ (md e0✝ e1✝) + prec (0 - 1) A D H q0 q1 m0 m1 k0 k1 k2 (md e0✝ e1✝) e1✝) = 0 -/ simp at h
  | succ n ih =>
    --> ih : ∀ (e0 e1 : ℝ), 0 ≤ e0 → e0 ≤ e → e ≤ e1 → e0 < e1 → 0 < m1 → prec n A D H q0 q1 m0 m1 k0 k1 k2 e0 e1 = 0 → (k0 + k1 * (1 - e) + k2 * (1 - e) ^ 2) * √(q + m * e) ≤ A + D * (q / (q + m * e)) + H * (e / (q + m * e))
    --> ⊢ ∀ (e0 e1 : ℝ), 0 ≤ e0 → e0 ≤ e → e ≤ e1 → e0 < e1 → 0 < m1 → prec (n + 1) A D H q0 q1 m0 m1 k0 k1 k2 e0 e1 = 0 → …
    intro e0 e1 z el eu lt m1p h
    --> e0 e1 : ℝ;  z : 0 ≤ e0;  el : e0 ≤ e;  eu : e ≤ e1;  lt : e0 < e1;  m1p : 0 < m1
    --> h : prec (n + 1) A D H q0 q1 m0 m1 k0 k1 k2 e0 e1 = 0
    rw [Numerics.prec, if_neg (by omega)] at h
    --> h : (if 0 < ptest A D H q0 q1 m0 m1 k0 k1 k2 e0 e1 then 0 else prec (n + 1 - 1) A D H q0 q1 m0 m1 k0 k1 k2 e0 (md e0 e1) + prec (n + 1 - 1) A D H q0 q1 m0 m1 k0 k1 k2 (md e0 e1) e1) = 0
    split_ifs at h with t
    swap
    --> t : ¬0 < ptest A D H q0 q1 m0 m1 k0 k1 k2 e0 e1
    --> h : prec (n + 1 - 1) A D H q0 q1 m0 m1 k0 k1 k2 e0 (md e0 e1) + prec (n + 1 - 1) A D H q0 q1 m0 m1 k0 k1 k2 (md e0 e1) e1 = 0
    · rw [Nat.add_eq_zero_iff] at h
      --> h : prec (n + 1 - 1) A D H q0 q1 m0 m1 k0 k1 k2 e0 (md e0 e1) = 0 ∧ prec (n + 1 - 1) A D H q0 q1 m0 m1 k0 k1 k2 (md e0 e1) e1 = 0
      rcases le_total e (md e0 e1) with k | k
      --> k : e ≤ md e0 e1
      · exact ih _ _ z el k (by unfold md; linarith) m1p h.1
      --> k : md e0 e1 ≤ e
      · exact ih _ _ (by unfold md; linarith) k eu (by unfold md; linarith) m1p h.2
    --> t : 0 < ptest A D H q0 q1 m0 m1 k0 k1 k2 e0 e1;  h : 0 = 0
    clear ih h
    simp only [ptest] at t
    --> t : 0 < A + min (D * (q0 / (q0 + m1 * e1))) (D * (q1 / (q1 + m0 * e0))) + H * (e0 / (q1 + m1 * e0)) - max ((k0 + (1 - md e0 e1) * (k1 + k2 * (1 - md e0 e1)) + rd e0 e1 * (|k1 + 2 * k2 * (1 - md e0 e1)| + |k2| * rd e0 e1)) * √(q0 + m0 * e0)) ((k0 + (1 - md e0 e1) * (k1 + k2 * (1 - md e0 e1)) + rd e0 e1 * (|k1 + 2 * k2 * (1 - md e0 e1)| + |k2| * rd e0 e1)) * √(q1 + m1 * e1))
    have E := encI ⟨el, eu⟩
    --> E : Enc e (md e0 e1) (rd e0 e1)
    have ep := z.trans el; have qp := hq.trans ql; have mp := hm.trans ml; have e1p := z.trans_lt lt
    --> ep : 0 ≤ e;  qp : 0 ≤ q;  mp : 0 ≤ m;  e1p : 0 < e1
    have a : m0 * e0 ≤ m * e := by gcongr
    have b : m * e ≤ m1 * e1 := by gcongr
    have t1 := mlo D (a := q0 / (q0 + m1 * e1)) (x := q / (q + m * e)) (b := q1 / (q1 + m0 * e0))
      (by rw [div_le_div_iff₀ (by positivity) dp]; /-> ⊢ q0 * (q + m * e) ≤ q * (q0 + m1 * e1) -/ linarith [mul_le_mul ql b (by positivity) qp])
      (by rw [div_le_div_iff₀ dp (by positivity)]; /-> ⊢ q * (q1 + m0 * e0) ≤ q1 * (q + m * e) -/ linarith [mul_le_mul qu a (by positivity) q1p.le])
    --> t1 : min (D * (q0 / (q0 + m1 * e1))) (D * (q1 / (q1 + m0 * e0))) ≤ D * (q / (q + m * e))
    have t2 : e0 / (q1 + m1 * e0) ≤ e / (q + m * e) := by
      rw [div_le_div_iff₀ (by positivity) dp]; /-> ⊢ e0 * (q + m * e) ≤ e * (q1 + m1 * e0) -/ linear_combination mul_le_mul el qu qp ep + e * e0 * mu
    set K := k0 + (1 - md e0 e1) * (k1 + k2 * (1 - md e0 e1)) + rd e0 e1 * (|k1 + 2 * k2 * (1 - md e0 e1)| + |k2| * rd e0 e1) with hK
    have t3 := mhi K (Real.sqrt_le_sqrt (add_le_add ql a)) (Real.sqrt_le_sqrt (add_le_add qu b))
    --> t3 : K * √(q + m * e) ≤ max (K * √(q0 + m0 * e0)) (K * √(q1 + m1 * e1))
    have t4 : k0 + k1 * (1 - e) + k2 * (1 - e) ^ 2 ≤ K := by
      rw [hK]; /-> ⊢ … ≤ k0 + (1 - md e0 e1) * (k1 + k2 * (1 - md e0 e1)) + rd e0 e1 * (|k1 + 2 * k2 * (1 - md e0 e1)| + |k2| * rd e0 e1) -/ linear_combination (E.ca (k1 + 2 * k2 * (1 - md e0 e1))).l + mul_le_mul (le_abs_self k2) (sq_le_sq' (abs_le.1 E).1 (abs_le.1 E).2) (sq_nonneg _) (abs_nonneg _)
    linear_combination t.le + t1 + H * t2 + t3 + √(q + m * e) * t4
def kk (f : ℕ) (r s : ℝ) : ℝ := ∑ k ∈ Finset.range 6, ff (f + k) r * ff (f + k) s
def KK (r s c : ℝ) : ℝ := kk 13 r s + kk 19 r s * c + kk 25 r s * (c ^ 2 - 1 / 3)
lemma near_le (i n j) (h : i ≤ j) (k : j ≤ i + n) : near i n ≤ clo 1 j := by
  induction n with
  --> k : j ≤ i + 0  ⊢ near i 0 ≤ clo 1 j
  | zero => rw [near, show j = i by omega]; /-> ⊢ (if 0 = 0 then clo 1 i else min (near i (0 - 1)) (clo 1 (i + 0))) ≤ clo 1 i -/ simp
  | succ n ih =>
    --> ih : j ≤ i + n → near i n ≤ clo 1 j;  k : j ≤ i + (n + 1)  ⊢ near i (n + 1) ≤ clo 1 j
    rw [near, if_neg (by omega)]
    --> ⊢ min (near i (n + 1 - 1)) (clo 1 (i + (n + 1))) ≤ clo 1 j
    rcases k.eq_or_lt with rfl | k
    --> h : i ≤ i + (n + 1);  ih : i + (n + 1) ≤ i + n → near i n ≤ clo 1 (i + (n + 1))
    --> k : i + (n + 1) ≤ i + (n + 1)  ⊢ min (near i (n + 1 - 1)) (clo 1 (i + (n + 1))) ≤ clo 1 (i + (n + 1))
    · exact min_le_right _ _
    --> k : j < i + (n + 1)
    · exact min_le_of_left_le (ih (by omega))
def ex1 (r : ℝ) (w P : Space) : ℝ := ff 3 r / ‖r • w - P‖ + gg r * (r - ⟪w, P⟫) / ‖r • w - P‖ ^ 3
def Pn : Fin 10 → Space := ![!₂[-2.456, -0.992, 0], !₂[1.914, -1.887, 0], !₂[4.374, -0.783, 0], !₂[-2.796, -2.153, 1.684], !₂[-2.796, -2.153, -1.684], !₂[-3.740, 0.614, 0], !₂[1.709, -3.087, -1.69], !₂[1.709, -3.087, 1.69], !₂[4.590, 0.330, 1.546], !₂[4.590, 0.330, -1.546]]
def Zo : Fin 10 → ℝ := ![6,6,7,1,1,1,1,1,1,1]
lemma Pn_far (n) : 2.625 < ‖Pn n‖ := by
  refine lt_of_pow_lt_pow_left₀ 2 (norm_nonneg _) ?_
  --> ⊢ 2.625 ^ 2 < ‖Pn n‖ ^ 2
  rw [n3]; /-> ⊢ 2.625 ^ 2 < (Pn n).ofLp 0 ^ 2 + (Pn n).ofLp 1 ^ 2 + (Pn n).ofLp 2 ^ 2 -/ fin_cases n <;> simp [Pn] <;> norm_num
variable (H : Facts)
include H
lemma dlow_ok {i j r s} (a : CC i r) (b : CC j s) (ij : i ≤ j) (rs : r ≤ s) : dlow i j * (s - r) ≤ gg s - gg r := by
  have n : near i (j - i) * (s - r) ≤ gg s - gg r := by
    rcases rs.eq_or_lt with rfl | p
    --> b : CC j r;  rs : r ≤ r  ⊢ near i (j - i) * (r - r) ≤ gg r - gg r
    · simp
    --> p : r < s
    have D r : HasDerivAt gg (dg r) r := ((hasDerivAt_id' r).fun_mul ((G_d H _).comp r (hasDerivAt_pow 2 r))).congr_deriv (by simp [dg, ff]; /-> a : CC i r✝;  rs : r✝ ≤ s;  p : r✝ < s  ⊢ r * (fn 0 1 (r ^ 2) * (2 * r)) = 2 * (fn 0 1 (r ^ 2) * r ^ 2) -/ ring)
    obtain ⟨x, hx, e⟩ := exists_hasDerivAt_eq_slope _ _ p (fun r _ => (D r).continuousAt.continuousWithinAt) fun r _ => D r
    --> x : ℝ;  hx : x ∈ Set.Ioo r s;  e : dg x = (gg s - gg r) / (s - r)
    obtain ⟨k, k1, k2, k3⟩ := findc rc i (j - i) (a.2.1.trans hx.1.le) (by rw [Nat.add_sub_cancel' ij]; /-> ⊢ x ≤ rc (j + 1) -/ exact hx.2.le.trans b.2.2)
    --> k : ℕ;  k1 : i ≤ k;  k2 : k ≤ i + (j - i);  k3 : rc k ≤ x ∧ x ≤ rc (k + 1)
    rw [← le_div_iff₀ (sub_pos.2 p), ← e]
    --> ⊢ near i (j - i) ≤ dg x
    exact (near_le _ _ k k1 k2).trans (coarse H ⟨by have := b.1; omega, k3⟩).2.1
  have f (h : i + 1 < j) : far i j * (s - r) ≤ gg s - gg r := by
    have p := sub_pos.2 (rcs H h b.1.le)
    --> p : 0 < rc j - rc (i + 1)
    have l := sub_le_sub b.2.1 a.2.2; have u := sub_le_sub b.2.2 a.2.1
    --> l : rc j - rc (i + 1) ≤ s - r;  u : s - r ≤ rc (j + 1) - rc i
    refine (mhi _ l u).trans (le_trans (max_le ?_ ?_) (sub_le_sub (coarse H b).1.1 (coarse H a).1.2))
    --> ⊢ far i j * (rc j - rc (i + 1)) ≤ clo 0 j - chi 0 i
    · exact (le_div_iff₀ p).1 (min_le_left _ _)
    --> ⊢ far i j * (rc (j + 1) - rc i) ≤ clo 0 j - chi 0 i
    · exact (le_div_iff₀ (by linarith)).1 (min_le_right _ _)
  unfold dlow; split_ifs
  --> h✝ : j ≤ i + 1  ⊢ near i (j - i) * (s - r) ≤ gg s - gg r
  · exact n
  --> h✝¹ : ¬j ≤ i + 1;  h✝ : j < i + 200  ⊢ max (near i (j - i)) (far i j) * (s - r) ≤ gg s - gg r
  · rw [max_mul_of_nonneg _ _ (sub_nonneg.2 rs)]; /-> ⊢ max (near i (j - i) * (s - r)) (far i j * (s - r)) ≤ gg s - gg r -/ exact max_le n (f (by omega))
  --> h✝¹ : ¬j ≤ i + 1;  h✝ : ¬j < i + 200  ⊢ far i j * (s - r) ≤ gg s - gg r
  · exact f (by omega)
lemma rcR {i} (h : i ≤ nc) : rc i ≤ 2.625 := by
  rw [← H.2.1.2.1]; rcases h.eq_or_lt with rfl | h
  --> h : nc ≤ nc  ⊢ rc nc ≤ rr nf
  · rfl
  --> h : i < nc  ⊢ rc i ≤ rr nf
  · exact (rcs H h le_rfl).le
lemma pair_ok {r s c d : ℝ} (r0 : 0 ≤ r) (s0 : 0 ≤ s) (hc : |c| ≤ 1) (dp : 0 < d) (hd : d ^ 2 = (s - r) ^ 2 + 2 * r * s * (1 - c)) :
    (KK r s c - par 2) * d ≤ ff 3 r + ff 3 s + par 3 + ((gg s - gg r) * (s - r) + (gg r * s + gg s * r) * (1 - c)) / d ^ 2 := by
  wlog rs : r ≤ s generalizing r s
  --> this : ∀ {r s : ℝ}, 0 ≤ r → 0 ≤ s → d ^ 2 = (s - r) ^ 2 + 2 * r * s * (1 - c) → r ≤ s → (KK r s c - par 2) * d ≤ ff 3 r + ff 3 s + par 3 + ((gg s - gg r) * (s - r) + (gg r * s + gg s * r) * (1 - c)) / d ^ 2
  --> rs : ¬r ≤ s
  · have := this s0 r0 (by linarith) (by linarith)
    --> this : (KK s r c - par 2) * d ≤ ff 3 s + ff 3 r + par 3 + ((gg r - gg s) * (r - s) + (gg s * r + gg r * s) * (1 - c)) / d ^ 2
    rw [show KK s r c = KK r s c by simp only [KK, kk, mul_comm]] at this; /-> this : (KK r s c - par 2) * d ≤ … -/ linear_combination this
  --> rs : r ≤ s
  obtain ⟨c1, c2⟩ := abs_le.1 hc
  --> c1 : -1 ≤ c;  c2 : c ≤ 1
  have e0 := sub_nonneg.2 c2; have δ0 := sub_nonneg.2 rs
  --> e0 : 0 ≤ 1 - c;  δ0 : 0 ≤ s - r
  obtain ⟨_, _, _, γ, ε⟩ := H.1
  --> left✝² : 0 < nc;  left✝¹ : 0 < par 0;  left✝ : 0 < par 1;  γ : 0 < par 2;  ε : 0 < par 3
  rcases le_total s 2.625 with sR | sR
  --> sR : s ≤ 2.625
  · obtain ⟨i, j, a, b, ij⟩ : ∃ i j, CC i r ∧ CC j s ∧ i ≤ j := by
      obtain ⟨i, a⟩ := exC H r0 (rs.trans sR); obtain ⟨j, b⟩ := exC H s0 sR
      --> i : ℕ;  a : CC i r;  j : ℕ;  b : CC j s
      rcases le_or_gt i j with h | h
      --> h : i ≤ j
      · exact ⟨i, j, a, b, h⟩
      --> h : j < i
      · exact ⟨j, j, ⟨b.1, (rcs H h a.1.le).le.trans a.2.1, rs.trans b.2.2⟩, b, le_rfl⟩
    have zi := rc0 H i a.1.le; have zj := rc0 H j b.1.le
    --> zi : 0 ≤ rc i;  zj : 0 ≤ rc j
    have li := rcs H (Nat.lt_add_one i) a.1; have lj := rcs H (show i < j + 1 by omega) b.1
    --> li : rc i < rc (i + 1);  lj : rc i < rc (j + 1)
    have pi := zi.trans_lt li; have pj := zi.trans_lt lj
    --> pi : 0 < rc (i + 1);  pj : 0 < rc (j + 1)
    have gi := (H.2.2.2.2.2.1 i a.1).1; have gj := (H.2.2.2.2.2.1 j b.1).1
    --> gi : 0 ≤ clo 0 i;  gj : 0 ≤ clo 0 j
    obtain ⟨⟨ga, _⟩, _, _, fa⟩ := coarse H a; obtain ⟨⟨gb, _⟩, _, _, fb⟩ := coarse H b
    --> ga : clo 0 i ≤ gg r;  right✝¹ : gg r ≤ chi 0 i;  left✝³ : clo 1 i ≤ dg r;  left✝² : 0 ≤ ff 0 r
    --> fa : ∀ (f : ℕ), 3 ≤ f ∧ f < 31 → clo f i ≤ ff f r ∧ ff f r ≤ chi f i;  gb : clo 0 j ≤ gg s
    --> right✝ : gg s ≤ chi 0 j;  left✝¹ : clo 1 j ≤ dg s;  left✝ : 0 ≤ ff 0 s
    --> fb : ∀ (f : ℕ), 3 ≤ f ∧ f < 31 → clo f j ≤ ff f s ∧ ff f s ≤ chi f j
    have ⟨_, a1, a2⟩ := a; have ⟨_, b1, b2⟩ := b
    --> left✝¹ : i < nc;  a1 : rc i ≤ r;  a2 : r ≤ rc (i + 1);  left✝ : j < nc;  b1 : rc j ≤ s
    --> b2 : s ≤ rc (j + 1)
    have P := prec_ok (q := (s - r) ^ 2) (m := 2 * r * s) (e := 1 - c) (by positivity) (sq_nonneg _) (pow_le_pow_left₀ (le_max_right _ _) (max_le (by linarith) δ0) 2) (by gcongr)
      (pow_pos (sub_pos.2 lj) 2) (by positivity) (by gcongr) (by gcongr) (hd ▸ pow_pos dp 2) 16 0 2 le_rfl e0 (by linarith) two_pos (by positivity) ((H.2.2.2.2.2.2.2.2.1 i a.1 j b.1).resolve_left (by omega))
    --> P : (km 13 i j - km 25 i j / 3 + kr 13 i j + kr 19 i j + 2 / 3 * kr 25 i j - par 2 + km 19 i j * (1 - (1 - c)) + km 25 i j * (1 - (1 - c)) ^ 2) * √((s - r) ^ 2 + 2 * r * s * (1 - c)) ≤ clo 3 i + clo 3 j + par 3 + dlow i j * ((s - r) ^ 2 / ((s - r) ^ 2 + 2 * r * s * (1 - c))) + (clo 0 i * rc j + clo 0 j * rc i) * ((1 - c) / ((s - r) ^ 2 + 2 * r * s * (1 - c)))
    rw [← hd, Real.sqrt_sq dp.le] at P
    --> P : … * d ≤ clo 3 i + clo 3 j + par 3 + dlow i j * ((s - r) ^ 2 / d ^ 2) + (clo 0 i * rc j + clo 0 j * rc i) * ((1 - c) / d ^ 2)
    have E f (h : 3 ≤ f ∧ f ≤ 25) : Enc (kk f r s) (km f i j) (kr f i j) := Enc.sum 6 fun k hk => (encI (fa (f + k) (by omega))).mul (encI (fb (f + k) (by omega)))
    have E1 := E 19 (by omega); have E2 := E 25 (by omega)
    --> E1 : Enc (kk 19 r s) (km 19 i j) (kr 19 i j);  E2 : Enc (kk 25 r s) (km 25 i j) (kr 25 i j)
    have x1 : 0 ≤ (1 + c) / 2 := by linarith
    have x2 : 0 ≤ 1 - c ^ 2 := by linarith [mul_nonneg x1 e0]
    have k : KK r s c ≤ km 13 i j + km 19 i j * c + km 25 i j * (c ^ 2 - 1 / 3) + kr 13 i j + kr 19 i j + 2 / 3 * kr 25 i j := by
      unfold KK; /-> ⊢ kk 13 r s + kk 19 r s * c + kk 25 r s * (c ^ 2 - 1 / 3) ≤ … -/ linear_combination (E 13 (by omega)).u + (1 + c) / 2 * E1.u + (1 - c) / 2 * E1.l + (c ^ 2 + 1 / 3) / 2 * E2.u + (1 - c ^ 2) / 2 * E2.l
    linear_combination P + d * k + (fa 3 (by omega)).1 + (fb 3 (by omega)).1 + (s - r) / d ^ 2 * dlow_ok H a b ij rs + (1 - c) / d ^ 2 * (mul_le_mul ga b1 zj (gi.trans ga) + mul_le_mul gb a1 zi (gj.trans gb))
  --> sR : 2.625 ≤ s
  have z f (h : f ≤ 25) : kk f r s = 0 := Finset.sum_eq_zero fun k hk => by rw [ff_z H sR _ (by have := Finset.mem_range.1 hk; omega), mul_zero]
  rw [show KK r s c = 0 by simp [KK, z], show gg s = 0 by simp [gg, ff_z H sR], ff_z H sR 3 (by omega)]
  --> ⊢ (0 - par 2) * d ≤ ff 3 r + 0 + par 3 + ((0 - gg r) * (s - r) + (gg r * s + 0 * r) * (1 - c)) / d ^ 2
  obtain ⟨G0, F0⟩ := GF0 H r0
  --> G0 : 0 ≤ ff 0 r;  F0 : 0 ≤ ff 3 r
  have g0 : 0 ≤ gg r := mul_nonneg r0 G0
  have dd : s - r ≤ d := le_of_pow_le_pow_left₀ two_ne_zero dp.le (by rw [hd]; /-> ⊢ (s - r) ^ 2 ≤ (s - r) ^ 2 + 2 * r * s * (1 - c) -/ exact le_add_of_nonneg_right (by positivity))
  have k : gg r ≤ d * (ff 3 r + par 3 + par 2 * d) := by
    rcases le_total r 2.625 with rR | rR
    --> rR : r ≤ 2.625
    · obtain ⟨i, a⟩ := exC H r0 rR
      --> i : ℕ;  a : CC i r
      obtain ⟨_, f0, h⟩ := H.2.2.2.2.2.1 i a.1
      --> left✝ : 0 ≤ clo 0 i;  f0 : 0 ≤ clo 3 i
      --> h : chi 0 i ≤ (2.625 - rc (i + 1)) * (clo 3 i + par 3 + par 2 * (2.625 - rc (i + 1)))
      have := sub_nonneg.2 (rcR H (i := i + 1) a.1)
      --> this : 0 ≤ 2.625 - rc (i + 1)
      have : 2.625 - rc (i + 1) ≤ d := by linarith [a.2.2]
      have := ((coarse H a).2.2.2 3 (by omega)).1
      --> this : clo 3 i ≤ ff 3 r
      refine (coarse H a).1.2.trans (h.trans ?_); /-> ⊢ (2.625 - rc (i + 1)) * (clo 3 i + par 3 + par 2 * (2.625 - rc (i + 1))) ≤ d * (ff 3 r + par 3 + par 2 * d) -/ gcongr
    --> rR : 2.625 ≤ r
    · rw [gg, ff_z H rR 0 (by omega), mul_zero]; /-> ⊢ 0 ≤ d * (ff 3 r + par 3 + par 2 * d) -/ positivity
  have k2 : gg r * (s - r) / d ^ 2 ≤ ff 3 r + par 3 + par 2 * d := by rw [div_le_iff₀ (by positivity)]; /-> ⊢ gg r * (s - r) ≤ (ff 3 r + par 3 + par 2 * d) * d ^ 2 -/ linear_combination d * k + gg r * dd
  linear_combination k2 + gg r * s / d ^ 2 * e0
lemma one_ok {i r} (a : CC i r) {w P : Space} (w1 : ‖w‖ = 1) (hP : 2.625 < ‖P‖) {x y z h : ℝ} (hx : Enc (w 0) x h) (hy : Enc (w 1) y h) (hz : Enc (w 2) z h) :
    ex1 r w P ≤ one (P 0) (P 1) (P 2) (rc i) (rc (i + 1)) i x y z h := by
  have z0 := rc0 H i a.1.le; have R := rcR H (i := i + 1) a.1
  --> z0 : 0 ≤ rc i;  R : rc (i + 1) ≤ 2.625
  have ⟨_, a1, a2⟩ := a; have r0 := z0.trans a1
  --> left✝ : i < nc;  a1 : rc i ≤ r;  a2 : r ≤ rc (i + 1);  r0 : 0 ≤ r
  obtain ⟨u, hu⟩ : ∃ u, x * P 0 + y * P 1 + z * P 2 = u := ⟨_, rfl⟩
  have E : Enc ⟪w, P⟫ (u * (3 - x * x - y * y - z * z - 3 * h * h / 2) / 2) (h * (|P 0 - u * x| + |P 1 - u * y| + |P 2 - u * z| + 3 * h * |u| / 4)) := by
    have s {a b} (k : Enc a b h) : Enc (-(a - b) ^ 2 / 2) (-h ^ 2 / 4) (h ^ 2 / 4) :=
      abs_le.2 ⟨by linarith [sq_le_sq' (abs_le.1 k).1 (abs_le.1 k).2], by linarith [sq_nonneg (a - b)]⟩
    have k := (((hx.ca (P 0 - u * x)).add (hy.ca (P 1 - u * y))).add (hz.ca (P 2 - u * z))).add ((((s hx).add (s hy)).add (s hz)).ca u)
    have n := n3 w; rw [w1] at n
    --> n : 1 ^ 2 = w.ofLp 0 ^ 2 + w.ofLp 1 ^ 2 + w.ofLp 2 ^ 2
    rw [in3]; /-> ⊢ Enc (w.ofLp 0 * P.ofLp 0 + w.ofLp 1 * P.ofLp 1 + w.ofLp 2 * P.ofLp 2) … … -/ exact abs_le.2 ⟨by linear_combination k.l - hu + u / 2 * n, by linear_combination k.u + hu - u / 2 * n⟩
  simp only [one, ex1, ← n3, hu]
  generalize u * (3 - x * x - y * y - z * z - 3 * h * h / 2) / 2 = c at *; generalize h * (|P 0 - u * x| + |P 1 - u * y| + |P 2 - u * z| + 3 * h * |u| / 4) = e at *
  --> c e : ℝ;  E : Enc ⟪w, P⟫ c e  ⊢ (long)
  have nr : ‖r • w‖ = r := by simp [norm_smul, w1, r0]
  have d2 : ‖r • w - P‖ ^ 2 = r ^ 2 - 2 * (r * ⟪w, P⟫) + ‖P‖ ^ 2 := by rw [norm_sub_sq_real, nr, real_inner_smul_left]
  have d1 : ‖P‖ - r ≤ ‖r • w - P‖ := by rw [norm_sub_rev]; /-> ⊢ ‖P‖ - r ≤ ‖P - r • w‖ -/ linarith [norm_sub_norm_le P (r • w)]
  generalize ‖r • w - P‖ = d at *
  --> d : ℝ;  d2 : d ^ 2 = r ^ 2 - 2 * (r * ⟪w, P⟫) + ‖P‖ ^ 2;  d1 : ‖P‖ - r ≤ d  ⊢ (long)
  have dp : 0 < d := by linarith
  set A := √(max (rc i ^ 2 + ‖P‖ ^ 2 - 2 * max ((c + e) * rc i) ((c + e) * rc (i + 1))) ((√(‖P‖ ^ 2) - rc (i + 1)) ^ 2)) with hA
  --> ⊢ ff 3 r / d + gg r * (r - ⟪w, P⟫) / d ^ 3 ≤ chi 3 i / A + max (max ((rc (i + 1) - (c - e)) * clo 0 i) ((rc (i + 1) - (c - e)) * chi 0 i) / A ^ 3) (max ((rc (i + 1) - (c - e)) * clo 0 i) ((rc (i + 1) - (c - e)) * chi 0 i) / √(rc (i + 1) ^ 2 + ‖P‖ ^ 2 - 2 * min ((c - e) * rc i) ((c - e) * rc (i + 1))) ^ 3)
  set B := √(rc (i + 1) ^ 2 + ‖P‖ ^ 2 - 2 * min ((c - e) * rc i) ((c - e) * rc (i + 1)))
  --> ⊢ … ≤ chi 3 i / A + max … (… / B ^ 3)
  rw [Real.sqrt_sq (norm_nonneg P)] at hA
  --> hA : A = √(max (rc i ^ 2 + ‖P‖ ^ 2 - 2 * max ((c + e) * rc i) ((c + e) * rc (i + 1))) ((‖P‖ - rc (i + 1)) ^ 2))
  have A0 : 0 < A := by rw [hA]; /-> ⊢ 0 < √(max (rc i ^ 2 + ‖P‖ ^ 2 - 2 * max ((c + e) * rc i) ((c + e) * rc (i + 1))) ((‖P‖ - rc (i + 1)) ^ 2)) -/ exact Real.sqrt_pos.2 (lt_max_of_lt_right (pow_pos (by linarith) 2))
  have A1 : A ≤ d := by
    rw [hA]; refine Real.sqrt_le_iff.2 ⟨dp.le, max_le ?_ (pow_le_pow_left₀ (by linarith) (by linarith) 2)⟩
    --> ⊢ rc i ^ 2 + ‖P‖ ^ 2 - 2 * max ((c + e) * rc i) ((c + e) * rc (i + 1)) ≤ d ^ 2
    linear_combination 2 * mhi (c + e) a1 a2 + 2 * r * E.u + pow_le_pow_left₀ z0 a1 2 - d2
  have B1 : d ≤ B := Real.le_sqrt_of_sq_le (by linear_combination 2 * mlo (c - e) a1 a2 + 2 * r * E.l + pow_le_pow_left₀ r0 a2 2 + d2)
  obtain ⟨⟨g1, g2⟩, _, G0, f⟩ := coarse H a
  --> g1 : clo 0 i ≤ gg r;  g2 : gg r ≤ chi 0 i;  left✝ : clo 1 i ≤ dg r;  G0 : 0 ≤ ff 0 r
  --> f : ∀ (f : ℕ), 3 ≤ f ∧ f < 31 → clo f i ≤ ff f r ∧ ff f r ≤ chi f i
  have g0 : 0 ≤ gg r := mul_nonneg r0 G0
  have f := (f 3 (by omega)).2
  --> f : ff 3 r ≤ chi 3 i
  refine add_le_add (div_le_div₀ ((GF0 H r0).2.trans f) f A0 A1) ?_
  --> ⊢ gg r * (r - ⟪w, P⟫) / d ^ 3 ≤ …
  have t := mhi (rc (i + 1) - (c - e)) g1 g2
  --> t : (rc (i + 1) - (c - e)) * gg r ≤ max ((rc (i + 1) - (c - e)) * clo 0 i) ((rc (i + 1) - (c - e)) * chi 0 i)
  simp only [div_eq_mul_inv]
  --> ⊢ gg r * (r - ⟪w, P⟫) * (d ^ 3)⁻¹ ≤ max (… * (A ^ 3)⁻¹) (… * (B ^ 3)⁻¹)
  refine le_trans ?_ ((mhi (x := (d ^ 3)⁻¹) (a := (B ^ 3)⁻¹) (b := (A ^ 3)⁻¹) _ (by gcongr) (by gcongr)).trans_eq (max_comm _ _))
  --> ⊢ gg r * (r - ⟪w, P⟫) * (d ^ 3)⁻¹ ≤ … * (d ^ 3)⁻¹
  linear_combination (d ^ 3)⁻¹ * (t + gg r * (a2 + E.l))
lemma erec_ok {i r} (a : CC i r) {w : Space} (w1 : ‖w‖ = 1) (n) : ∀ x y z h, Enc (w 0) x h → Enc (w 1) y h → Enc (w 2) z h → erec n i x y z h = 0 →
    ∑ k, Zo k * ex1 r w (Pn k) ≤ clo 5 i + par 4 := by
  induction n with
  --> ⊢ ∀ (x y z h : ℝ), Enc (w.ofLp 0) x h → Enc (w.ofLp 1) y h → Enc (w.ofLp 2) z h → erec 0 i x y z h = 0 → …
  | zero => intro _ _ _ _ _ _ _ h; rw [erec] at h; /-> a✝² : Enc (w.ofLp 0) x✝ h✝;  a✝¹ : Enc (w.ofLp 1) y✝ h✝;  a✝ : Enc (w.ofLp 2) z✝ h✝ -/ simp at h
  | succ n ih =>
    --> ih : ∀ (x y z h : ℝ), Enc (w.ofLp 0) x h → Enc (w.ofLp 1) y h → Enc (w.ofLp 2) z h → erec n i x y z h = 0 → ∑ k, Zo k * ex1 r w (Pn k) ≤ clo 5 i + par 4
    --> ⊢ ∀ (x y z h : ℝ), Enc (w.ofLp 0) x h → Enc (w.ofLp 1) y h → Enc (w.ofLp 2) z h → erec (n + 1) i x y z h = 0 → …
    intro x y z h hx hy hz e
    --> x y z h : ℝ;  hx : Enc (w.ofLp 0) x h;  hy : Enc (w.ofLp 1) y h;  hz : Enc (w.ofLp 2) z h
    --> e : erec (n + 1) i x y z h = 0
    rw [erec, if_neg (by omega)] at e
    split_ifs at e with t
    --> t : (|x| + h) ^ 2 + (|y| + h) ^ 2 + (|z| + h) ^ 2 < 1 ∨ 1 < max (|x| - h) 0 ^ 2 + max (|y| - h) 0 ^ 2 + max (|z| - h) 0 ^ 2 ∨ ten (rc i) (rc (i + 1)) i x y z h < clo 5 i + par 4
    --> e : 0 = 0
    · have n := n3 w; rw [w1] at n
      --> ih : ∀ (x y z h : ℝ), Enc (w.ofLp 0) x h → Enc (w.ofLp 1) y h → Enc (w.ofLp 2) z h → erec n✝ i x y z h = 0 → …
      --> n : 1 ^ 2 = w.ofLp 0 ^ 2 + w.ofLp 1 ^ 2 + w.ofLp 2 ^ 2
      have l {a b} (k : Enc a b h) : max (|b| - h) 0 ^ 2 ≤ a ^ 2 := by
        rw [← sq_abs a]; refine pow_le_pow_left₀ (le_max_right _ _) (max_le ?_ (abs_nonneg _)) 2
        --> ⊢ |b| - h ≤ |a|
        rw [Enc, abs_sub_comm] at k; /-> k : |b - a| ≤ h -/ linarith [abs_sub_abs_le_abs_sub b a]
      rcases t with t | t | t
      --> t : (|x| + h) ^ 2 + (|y| + h) ^ 2 + (|z| + h) ^ 2 < 1
      · linarith [hx.sq, hy.sq, hz.sq]
      --> t : 1 < max (|x| - h) 0 ^ 2 + max (|y| - h) 0 ^ 2 + max (|z| - h) 0 ^ 2
      · linarith [l hx, l hy, l hz]
      --> t : ten (rc i) (rc (i + 1)) i x y z h < clo 5 i + par 4
      refine (Finset.sum_le_sum fun k _ => mul_le_mul_of_nonneg_left (one_ok H a w1 (Pn_far k) hx hy hz) (by fin_cases k <;> simp [Zo])).trans (le_of_eq_of_le ?_ t.le)
      --> ⊢ ∑ i_1, Zo i_1 * one ((Pn i_1).ofLp 0) ((Pn i_1).ofLp 1) ((Pn i_1).ofLp 2) (rc i) (rc (i + 1)) i x y z h = ten (rc i) (rc (i + 1)) i x y z h
      simp [Fin.sum_univ_succ, Zo, Pn, ten, add_assoc]
    --> t : ¬((|x| + h) ^ 2 + (|y| + h) ^ 2 + (|z| + h) ^ 2 < 1 ∨ 1 < max (|x| - h) 0 ^ 2 + max (|y| - h) 0 ^ 2 + max (|z| - h) 0 ^ 2 ∨ ten (rc i) (rc (i + 1)) i x y z h < clo 5 i + par 4)
    · have s {a b} (k : Enc a b h) : Enc a (b - h / 2) (h / 2) ∨ Enc a (b + h / 2) (h / 2) :=
        (le_total a b).imp (fun _ => abs_le.2 ⟨by linarith [k.l], by linarith⟩) fun _ => abs_le.2 ⟨by linarith, by linarith [k.u]⟩
      simp only [Nat.add_sub_cancel] at e
      rcases s hx with p | p <;> rcases s hy with q | q <;> rcases s hz with u | u <;> exact ih _ _ _ _ p q u (by omega)
lemma ext_ok {r : ℝ} (r0 : 0 ≤ r) {w : Space} (w1 : ‖w‖ = 1) : ∑ k, Zo k * ex1 r w (Pn k) ≤ ff 5 r + par 4 := by
  obtain ⟨p, h⟩ := H.2.2.2.2.2.2.2.2.2.1
  --> p : 0 < par 4;  h : ∀ i < nc, erec 15 i 0 0 0 1 = 0
  rcases le_total r 2.625 with R | R
  --> R : r ≤ 2.625
  · obtain ⟨i, a⟩ := exC H r0 R
    --> i : ℕ;  a : CC i r
    have e k : Enc (w k) 0 1 := by simpa [Enc, w1] using PiLp.norm_apply_le w k
    linarith [erec_ok H a w1 _ _ _ _ _ (e 0) (e 1) (e 2) (h i a.1), ((coarse H a).2.2.2 5 (by omega)).1]
  --> R : 2.625 ≤ r
  · simp [ex1, gg, ff_z H R, p.le]
end
noncomputable section
open MeasureTheory Filter Topology Function
open scoped RealInnerProductSpace ContDiff
set_option maxHeartbeats 1000000
open Numerics
variable {ψ : Cf → ℝ}
def rad (x : Space) : ℝ := ‖x - pO‖
@[fun_prop] lemma rad_c : Continuous rad := by unfold rad; /-> ⊢ Continuous fun x => ‖x - pO‖ -/ fun_prop
def dir (x : Space) : Space := (rad x)⁻¹ • (x - pO)
lemma dir_p {x} (h : x ≠ pO) : 0 < rad x ∧ ‖dir x‖ = 1 ∧ x - pO = rad x • dir x := by
  have p : 0 < rad x := norm_pos_iff.2 (sub_ne_zero.2 h)
  exact ⟨p, norm_smul_inv_norm (sub_ne_zero.2 h), (smul_inv_smul₀ p.ne' _).symm⟩
def gv (x : Space) : Space := ff 0 (rad x) • (x - pO)
def kv (x : Space) (u : ℝ) (ξ : Space) : ℝ := ff 0 (rad x) * ‖ξ‖ ^ 2 + 2 * ff 1 (rad x) * ⟪x - pO, ξ⟫ ^ 2 + (5 * ff 1 (rad x) + 2 * rad x ^ 2 * ff 2 (rad x)) * u * ⟪x - pO, ξ⟫
def qq (x : Space) (u : ℝ) (ξ : Space) : ℝ := qf (rad x) * ‖ξ‖ ^ 2 + 2 * ff 1 (rad x) * ⟪x - pO, ξ⟫ ^ 2 + bf (rad x) * u * ⟪x - pO, ξ⟫ + U0 (rad x) * u ^ 2 + U1 (rad x) * (cb x pO * u ^ 2)
def X1 (ψ : Cf → ℝ) (x : Cf) : ℝ := -(∑ i, kv (x i) (ψ x) (gr ψ x i) + pot (vk gv) x * ψ x ^ 2)
def X2 (ψ : Cf → ℝ) (x : Cf) : ℝ := -∑ i, (ff 3 (rad (x i)) * ei ψ x i + ψ x * ⟪(2 * ff 4 (rad (x i))) • (x i - pO), gr ψ x i⟫ / 2)
def X3 (ψ : Cf → ℝ) (x : Cf) : ℝ := ne' cb x * ψ x ^ 2 - kin ψ x - 2 * (ee cb x * ψ x ^ 2)
lemma Tst.icb (h : Tst ψ) {f : ℝ → ℝ} (c : Continuous f) (i) : Integrable fun x : Cf => f (rad (x i)) * (cb (x i) pO * ψ x ^ 2) :=
  (IntegrableOn.continuousOn_mul (g := fun x : Cf => f (rad (x i))) (Continuous.continuousOn (by fun_prop)) (h.hn i pO).1.integrableOn h.k).integrable_of_forall_notMem_eq_zero
    fun x hx => by simp [image_eq_zero_of_notMem_tsupport hx]
lemma Rn_o (k : Fin 10) : Rn ((1 : Fin 11).succAbove k) - pO = Pn k ∧ Zn ((1 : Fin 11).succAbove k) = Zo k := by
  refine ⟨?_, by fin_cases k <;> rfl⟩
  --> ⊢ Rn (Fin.succAbove 1 k) - pO = Pn k
  ext j; /-> j : Fin 3  ⊢ (Rn (Fin.succAbove 1 k) - pO).ofLp j = (Pn k).ofLp j -/ fin_cases k <;> fin_cases j <;> simp [Rn, Pn, pO, Fin.succAbove] <;> norm_num
lemma sm3 {E} (L : Low E) : Sm E X3 := by
  convert removal L (F := fun _ => 1) (d := fun _ => 0) contDiff_const continuous_const (fun y => by simpa using hasFDerivAt_const (𝕜 := ℝ) (1:ℝ) y) (by simp) (M := 1) (by simp) (by simp) using 1
  --> ⊢ X3 = fun ψ x => -∑ i, (1 * ei ψ x i + ψ x * ⟪0, gr ψ x i⟫ / 2)
  funext ψ x
  --> ψ : Cf → ℝ;  x : Cf  ⊢ X3 ψ x = -∑ i, (1 * ei ψ x i + ψ x * ⟪0, gr ψ x i⟫ / 2)
  simp only [X3, ei, vi, kin, ne', ee, one_mul, inner_zero_left, mul_zero, zero_div, add_zero, Finset.sum_add_distrib, ← Finset.sum_mul, Finset.sum_sub_distrib]; /-> ⊢ (∑ i, ∑ n, Zn n * cb (x i) (Rn n)) * ψ x ^ 2 - ∑ i, ‖gr ψ x i‖ ^ 2 / 2 - 2 * ((∑ i, ∑ j, cb (x i) (x j)) / 2 * ψ x ^ 2) = -(∑ i, ‖gr ψ x i‖ ^ 2 / 2 + (∑ i, ∑ j, cb (x i) (x j) - ∑ i, ∑ n, Zn n * cb (x i) (Rn n)) * ψ x ^ 2) -/ ring
lemma sqs (a : Fin 34 → ℝ) : ∑ i, ∑ j, a i * a j = (∑ i, a i) ^ 2 := by rw [sq, Finset.sum_mul_sum]
lemma KK_psd (r : Fin 34 → ℝ) (w : Fin 34 → Space) (h : ∀ i, ‖w i‖ = 1) :
    0 ≤ ∑ i, ∑ j, KK (r i) (r j) ⟪w i, w j⟫ + 2 * ∑ i, ∑ k ∈ Finset.range 6, cen k * ff (13 + k) (r i) + ∑ k ∈ Finset.range 6, cen k ^ 2 := by
  simp only [KK, kk, Finset.sum_mul, ← Finset.sum_add_distrib]
  --> ⊢ 0 ≤ ∑ x, ∑ j, ∑ x_1 ∈ Finset.range 6, (ff (13 + x_1) (r x) * ff (13 + x_1) (r j) + ff (19 + x_1) (r x) * ff (19 + x_1) (r j) * ⟪w x, w j⟫ + ff (25 + x_1) (r x) * ff (25 + x_1) (r j) * (⟪w x, w j⟫ ^ 2 - 1 / 3)) + … + ∑ k ∈ Finset.range 6, cen k ^ 2
  simp only [Finset.sum_comm (s := (Finset.univ : Finset (Fin 34))) (t := Finset.range 6)]
  --> ⊢ 0 ≤ ∑ y ∈ Finset.range 6, ∑ x, ∑ x_1, (ff (13 + y) (r x) * ff (13 + y) (r x_1) + ff (19 + y) (r x) * ff (19 + y) (r x_1) * ⟪w x, w x_1⟫ + ff (25 + y) (r x) * ff (25 + y) (r x_1) * (⟪w x, w x_1⟫ ^ 2 - 1 / 3)) + 2 * ∑ y ∈ Finset.range 6, ∑ x, cen y * ff (13 + y) (r x) + ∑ k ∈ Finset.range 6, cen k ^ 2
  rw [Finset.mul_sum, ← Finset.sum_add_distrib, ← Finset.sum_add_distrib]
  --> ⊢ 0 ≤ ∑ x ∈ Finset.range 6, (∑ x_1, ∑ x_2, (ff (13 + x) (r x_1) * ff (13 + x) (r x_2) + ff (19 + x) (r x_1) * ff (19 + x) (r x_2) * ⟪w x_1, w x_2⟫ + ff (25 + x) (r x_1) * ff (25 + x) (r x_2) * (⟪w x_1, w x_2⟫ ^ 2 - 1 / 3)) + 2 * ∑ x_1, cen x * ff (13 + x) (r x_1) + cen x ^ 2)
  refine Finset.sum_nonneg fun k _ => ?_
  --> k : ℕ;  x✝ : k ∈ Finset.range 6
  --> ⊢ 0 ≤ ∑ x, ∑ x_1, (ff (13 + k) (r x) * ff (13 + k) (r x_1) + ff (19 + k) (r x) * ff (19 + k) (r x_1) * ⟪w x, w x_1⟫ + ff (25 + k) (r x) * ff (25 + k) (r x_1) * (⟪w x, w x_1⟫ ^ 2 - 1 / 3)) + 2 * ∑ x, cen k * ff (13 + k) (r x) + cen k ^ 2
  let b (a : Fin 3) i := ff (19 + k) (r i) * w i a
  let c (a : Fin 3 × Fin 3) i := ff (25 + k) (r i) * (w i a.1 * w i a.2 - if a.1 = a.2 then 1 / 3 else 0)
  have e i j : ff (13 + k) (r i) * ff (13 + k) (r j) + ff (19 + k) (r i) * ff (19 + k) (r j) * ⟪w i, w j⟫ + ff (25 + k) (r i) * ff (25 + k) (r j) * (⟪w i, w j⟫ ^ 2 - 1 / 3) =
      ff (13 + k) (r i) * ff (13 + k) (r j) + ∑ a, b a i * b a j + ∑ a, c a i * c a j := by
    have p := n3 (w i); have q := n3 (w j); rw [h] at p q
    --> p : 1 ^ 2 = (w i).ofLp 0 ^ 2 + (w i).ofLp 1 ^ 2 + (w i).ofLp 2 ^ 2
    --> q : 1 ^ 2 = (w j).ofLp 0 ^ 2 + (w j).ofLp 1 ^ 2 + (w j).ofLp 2 ^ 2
    simp [b, c, Fintype.sum_prod_type, Fin.sum_univ_three, in3]
    linear_combination -(ff (25 + k) (r i) * ff (25 + k) (r j) / 3) * (p + q)
  have p {ι : Type} [Fintype ι] (b : ι → Fin 34 → ℝ) : 0 ≤ ∑ i, ∑ j, ∑ a, b a i * b a j := by
    simp only [Finset.sum_comm (s := (Finset.univ : Finset (Fin 34))) (t := (Finset.univ : Finset ι)), sqs]; /-> ⊢ 0 ≤ ∑ x, (∑ i, b x i) ^ 2 -/ positivity
  simp only [e, Finset.sum_add_distrib]
  --> ⊢ 0 ≤ ∑ x, ∑ x_1, … + ∑ x, ∑ x_1, ∑ a, b a x * b a x_1 + ∑ x, ∑ x_1, ∑ a, c a x * c a x_1 + 2 * ∑ x, cen k * ff (13 + k) (r x) + cen k ^ 2
  rw [sqs, ← Finset.mul_sum]; /-> ⊢ 0 ≤ (∑ i, ff (13 + k) (r i)) ^ 2 + ∑ x, ∑ x_1, ∑ a, b a x * b a x_1 + ∑ x, ∑ x_1, ∑ a, c a x * c a x_1 + 2 * (cen k * ∑ i, ff (13 + k) (r i)) + cen k ^ 2 -/ linarith [p b, p c, sq_nonneg (∑ i, ff (13 + k) (r i) + cen k)]
def C0 : ℝ := 34 * (par 0 + par 4) + 561 * par 2 + (∑ k ∈ Finset.range 6, cen k ^ 2) / 2
def spr (x : Cf) : ℝ := spreadCharge 8 pO 0.0000571 x
lemma ae_O : ∀ᵐ x : Cf, ∀ i, x i ≠ pO := ae_all_iff.2 fun i => ae_ne i (fun _ => pO) continuous_const fun _ _ => rfl
lemma spr_i (h : Tst ψ) : HI (fun x => spr x * ψ x ^ 2) (∑ i, ∫ x : Cf, dV (rad (x i)) * (cb (x i) pO * ψ x ^ 2)) := by
  have I := HI.sum Finset.univ fun i => hI (h.icb dV_c i)
  --> I : HI (fun x => ∑ i, dV (rad (x i)) * (cb (x i) pO * ψ x ^ 2)) (∑ i, ∫ (x : Cf), dV (rad (x i)) * (cb (x i) pO * ψ x ^ 2))
  have e : (fun x : Cf => ∑ i, dV (rad (x i)) * (cb (x i) pO * ψ x ^ 2)) =ᵐ[volume] fun x => spr x * ψ x ^ 2 := by
    filter_upwards [ae_O] with x hx
    --> x : Cf;  hx : ∀ (i : Fin 34), x i ≠ pO
    --> ⊢ ∑ i, dV (rad (x i)) * (cb (x i) pO * ψ x ^ 2) = spr x * ψ x ^ 2
    rw [spr, spreadCharge, Finset.sum_mul]; refine Finset.sum_congr rfl fun i _ => ?_
    --> i : Fin 34;  x✝ : i ∈ Finset.univ
    --> ⊢ … = (if ‖x i - pO‖ < 571e-7 then 8 / ‖x i - pO‖ - 8 * (3 * 571e-7 ^ 2 - ‖x i - pO‖ ^ 2) / (2 * 571e-7 ^ 3) else 0) * ψ x ^ 2
    have p := (dir_p (hx i)).1
    --> p : 0 < rad (x i)
    unfold dV cb rad at *; generalize ‖x i - pO‖ = r at *
    --> I : HI (fun x => ∑ i, (8 - 12 * min (‖x i - pO‖ / 571e-7) 1 + 4 * min (‖x i - pO‖ / 571e-7) 1 ^ 3) * (1 / ‖x i - pO‖ * ψ x ^ 2)) (∑ i, ∫ (x : Cf), (8 - 12 * min (‖x i - pO‖ / 571e-7) 1 + 4 * min (‖x i - pO‖ / 571e-7) 1 ^ 3) * (1 / ‖x i - pO‖ * ψ x ^ 2))
    --> r : ℝ;  p : 0 < r
    --> ⊢ (8 - 12 * min (r / 571e-7) 1 + 4 * min (r / 571e-7) 1 ^ 3) * (1 / r * ψ x ^ 2) = (if r < 571e-7 then 8 / r - 8 * (3 * 571e-7 ^ 2 - r ^ 2) / (2 * 571e-7 ^ 3) else 0) * ψ x ^ 2
    have a0 : (0:ℝ) < 0.0000571 := by norm_num
    generalize (0.0000571:ℝ) = a at *
    --> a : ℝ
    --> I : HI (fun x => ∑ i, (8 - 12 * min (‖x i - pO‖ / a) 1 + 4 * min (‖x i - pO‖ / a) 1 ^ 3) * (1 / ‖x i - pO‖ * ψ x ^ 2)) (∑ i, ∫ (x : Cf), (8 - 12 * min (‖x i - pO‖ / a) 1 + 4 * min (‖x i - pO‖ / a) 1 ^ 3) * (1 / ‖x i - pO‖ * ψ x ^ 2))
    --> a0 : 0 < a
    --> ⊢ (8 - 12 * min (r / a) 1 + 4 * min (r / a) 1 ^ 3) * (1 / r * ψ x ^ 2) = (if r < a then 8 / r - 8 * (3 * a ^ 2 - r ^ 2) / (2 * a ^ 3) else 0) * ψ x ^ 2
    split_ifs with c
    --> c : r < a  ⊢ … = (8 / r - …) * ψ x ^ 2
    · rw [min_eq_left ((div_le_one a0).2 c.le)]; field_simp; /-> ⊢ (a ^ 2 * (8 * a - 12 * r) + r ^ 3 * 4) * ψ x ^ 2 * 2 = 8 * ψ x ^ 2 * (a ^ 3 * 2 - r * (a ^ 2 * 3 - r ^ 2)) -/ ring
    --> c : ¬r < a  ⊢ (8 - 12 * min (r / a) 1 + 4 * min (r / a) 1 ^ 3) * (1 / r * ψ x ^ 2) = 0 * ψ x ^ 2
    · rw [min_eq_right ((one_le_div a0).2 (not_lt.1 c))]; /-> ⊢ (8 - 12 * 1 + 4 * 1 ^ 3) * (1 / r * ψ x ^ 2) = 0 * ψ x ^ 2 -/ ring
  exact ⟨I.1.congr e, (integral_congr_ae e).symm.trans I.2⟩
lemma spr_0 (h : Tst ψ) : 0 ≤ ∫ x, spr x * ψ x ^ 2 := by
  rw [(spr_i h).2]
  --> ⊢ 0 ≤ ∑ i, ∫ (x : Cf), dV (rad (x i)) * (cb (x i) pO * ψ x ^ 2)
  refine Finset.sum_nonneg fun i _ => integral_nonneg fun x => mul_nonneg ?_ (mul_nonneg (cb0 _ _) (sq_nonneg _))
  --> i : Fin 34;  x✝ : i ∈ Finset.univ;  x : Cf  ⊢ 0 ≤ dV (rad (x i))
  have : 0 ≤ (min (rad (x i) / 0.0000571) 1 - 1) ^ 2 * (min (rad (x i) / 0.0000571) 1 + 2) := by unfold rad; /-> ⊢ 0 ≤ (min (‖x i - pO‖ / 571e-7) 1 - 1) ^ 2 * (min (‖x i - pO‖ / 571e-7) 1 + 2) -/ positivity
  unfold dV; /-> ⊢ 0 ≤ 8 - 12 * min (rad (x i) / 571e-7) 1 + 4 * min (rad (x i) / 571e-7) 1 ^ 3 -/ linarith
lemma coul_e (x : Cf) : coulomb nuclei x = pot cb x := by
  rw [coulomb, Finset.sum_sub_distrib, pot]; refine congrArg₂ _ ?_ ?_
  --> ⊢ ∑ x_1, ∑ j < x_1, 1 / ‖x x_1 - x j‖ = ee cb x
  · have e i j : cb (x i) (x j) = (if j < i then cb (x i) (x j) else 0) + if i < j then cb (x j) (x i) else 0 := by
      rcases lt_trichotomy i j with h | h | h
      --> h : i < j
      · simp [h, h.not_gt, cbs]
      --> h : i = j
      · simp [h]
      --> h : j < i
      · simp [h, h.not_gt]
    rw [ee, Finset.sum_congr rfl fun i _ => Finset.sum_congr rfl fun j _ => e i j]
    --> ⊢ ∑ x_1, ∑ j < x_1, 1 / ‖x x_1 - x j‖ = (∑ i, ∑ j, ((if j < i then cb (x i) (x j) else 0) + if i < j then cb (x j) (x i) else 0)) / 2
    simp only [Finset.sum_add_distrib]
    --> ⊢ ∑ x_1, ∑ j < x_1, 1 / ‖x x_1 - x j‖ = ((∑ x_1, ∑ x_2, if x_2 < x_1 then cb (x x_1) (x x_2) else 0) + ∑ x_1, ∑ x_2, if x_1 < x_2 then cb (x x_2) (x x_1) else 0) / 2
    rw [Finset.sum_comm (f := fun i j => if i < j then cb (x j) (x i) else 0), add_self_div_two]
    --> ⊢ ∑ x_1, ∑ j < x_1, 1 / ‖x x_1 - x j‖ = ∑ x_1, ∑ x_2, if x_2 < x_1 then cb (x x_1) (x x_2) else 0
    simp only [← Finset.sum_filter, Finset.filter_gt_eq_Iio, cb]
  --> ⊢ ∑ x_1, (List.map (fun n => n.1 / ‖x x_1 - n.2‖) nuclei).sum = ne' cb x
  · refine Finset.sum_congr rfl fun i _ => ?_
    --> i : Fin 34;  x✝ : i ∈ Finset.univ
    --> ⊢ (List.map (fun n => n.1 / ‖x i - n.2‖) nuclei).sum = ∑ n, Zn n * cb (x i) (Rn n)
    simp [nuclei, Fin.sum_univ_succ, Zn, Rn, pO, cb, div_eq_mul_inv]
abbrev M0 := molecule 34 17 nuclei
lemma en_e (s : M0.IsState ψ) (E) : ∫ x, en E ψ x = M0.energy ψ - nuclearRepulsion nuclei - E ∧ (M0.perturb spr).energy ψ = M0.energy ψ + ∫ x, spr x * ψ x ^ 2 := by
  have h : Tst ψ := ⟨s.1, s.2.1⟩
  have I := ((hI (h.ien E).1).add ((hI h.i2).mul (nuclearRepulsion nuclei + E))).cg (g := fun x => kinetic M0.mass ψ x + M0.potential x * ψ x ^ 2) fun x => by
    --> x : Fin 34 → Space
    --> ⊢ kinetic M0.mass ψ x + M0.potential x * ψ x ^ 2 = en E ψ x + (nuclearRepulsion nuclei + E) * ψ x ^ 2
    have : kinetic M0.mass ψ x = kin ψ x := Finset.sum_congr rfl fun i _ => by rw [n3]; simp only [gr, molecule, Fin.sum_univ_three]; ring
    rw [this]; simp only [molecule, coul_e, en]; /-> ⊢ kin ψ x + (pot cb x + nuclearRepulsion nuclei) * ψ x ^ 2 = kin ψ x + (pot cb x - E) * ψ x ^ 2 + … -/ ring
  --> I : HI (fun x => kinetic M0.mass ψ x + M0.potential x * ψ x ^ 2) ((∫ (x : Cf), en E ψ x) + (nuclearRepulsion nuclei + E) * ∫ (x : Cf), ψ x ^ 2)
  have a : M0.energy ψ = _ := I.2
  --> a : M0.energy ψ = (∫ (x : Cf), en E ψ x) + (nuclearRepulsion nuclei + E) * ∫ (x : Cf), ψ x ^ 2
  constructor
  --> ⊢ ∫ (x : Cf), en E ψ x = M0.energy ψ - nuclearRepulsion nuclei - E
  · rw [a, s.2.2.2]; /-> ⊢ ∫ (x : Cf), en E ψ x = (∫ (x : Cf), en E ψ x) + (nuclearRepulsion nuclei + E) * 1 - nuclearRepulsion nuclei - E -/ ring
  --> ⊢ (M0.perturb spr).energy ψ = M0.energy ψ + ∫ (x : Cf), spr x * ψ x ^ 2
  · rw [a]; /-> ⊢ (M0.perturb spr).energy ψ = ((∫ (x : Cf), en E ψ x) + (nuclearRepulsion nuclei + E) * ∫ (x : Cf), ψ x ^ 2) + ∫ (x : Cf), spr x * ψ x ^ 2 -/ exact ((I.add (hI (spr_i h).1)).cg fun x => by simp only [Particles.perturb]; ring).2
lemma low_of {E} (k : ∀ ψ, M0.IsState ψ → 0 ≤ ∫ x, en E ψ x) : Low E := by
  intro ψ h P
  --> ψ : Cf → ℝ;  h : Tst ψ;  P : Pauli 17 ψ  ⊢ 0 ≤ ∫ (x : Cf), en E ψ x
  by_cases z : ψ = 0
  --> z : ψ = 0
  · simp [z, en, kin, gr_zero]
  --> z : ¬ψ = 0
  obtain ⟨x, hx⟩ := ne_iff.1 z
  --> x : Cf;  hx : ψ x ≠ 0 x
  have p : 0 < ∫ x, ψ x ^ 2 := integral_pos_of_integrable_nonneg_nonzero (x := x) (f := fun x => ψ x ^ 2) (h.c.pow 2) h.i2 (fun _ => sq_nonneg _) (pow_ne_zero 2 hx)
  obtain ⟨c, hc⟩ : ∃ c : ℝ, c ^ 2 = (∫ x, ψ x ^ 2)⁻¹ := ⟨_, Real.sq_sqrt (by positivity)⟩
  have t : Tst fun x => c * ψ x := ⟨contDiff_const.mul h.s, h.k.mul_left⟩
  have := k _ ⟨t.s, t.k, fun i j a b x => by simp [P i j a b x], by simp only [mul_pow, integral_const_mul, hc, inv_mul_cancel₀ p.ne']⟩
  --> this : 0 ≤ ∫ (x : Cf), en E (fun x => c * ψ x) x
  have G x i : gr (fun x => c * ψ x) x i = c • gr ψ x i := t.gr_eq ((h.sl x i _).const_mul c) (fun _ => rfl) (by simp [real_inner_smul_left])
  have e x : en E (fun x => c * ψ x) x = c ^ 2 * en E ψ x := by
    simp only [en, kin, G, norm_smul, mul_pow, Real.norm_eq_abs, sq_abs, mul_div_assoc, ← Finset.mul_sum]; /-> ⊢ c ^ 2 * ∑ i, ‖gr ψ x i‖ ^ 2 / 2 + (pot cb x - E) * (c ^ 2 * ψ x ^ 2) = c ^ 2 * (∑ i, ‖gr ψ x i‖ ^ 2 / 2 + (pot cb x - E) * ψ x ^ 2) -/ ring
  simp only [e, integral_const_mul, hc] at this
  --> this : 0 ≤ (∫ (x : Cf), ψ x ^ 2)⁻¹ * ∫ (a : Cf), en E ψ a
  exact nonneg_of_mul_nonneg_right this (inv_pos.2 p)
section
variable (H : Facts)
include H
lemma sm1 {E} (L : Low E) : Sm E X1 := by
  have z d {s : ℝ} (h : 2.625 ^ 2 ≤ s) : fn 0 d s = 0 := fn_z H 0 d (by omega) h
  convert virial L (G := fun s => -fn 0 0 s) (G1 := fun s => -fn 0 1 s) (G2 := fun s => -fn 0 2 s) (by fun_prop) (by fun_prop) (by fun_prop) (fun s => (G_d H s).neg)
    (fun s => (fn_d 0 1 H.2.2.2.1.1 s).neg) (fun s h => by simp [fun d => z d (s := s) (by linarith)]) (fun n => by
      --> n : Fin 11  ⊢ -fn 0 0 (ss (Rn n)) • (Rn n - pO) = 0
      cases n using Fin.succAboveCases (1 : Fin 11) with
      --> ⊢ -fn 0 0 (ss (Rn 1)) • (Rn 1 - pO) = 0
      | x => simp [Rn]
      --> k : Fin 10  ⊢ -fn 0 0 (ss (Rn (Fin.succAbove 1 k))) • (Rn (Fin.succAbove 1 k) - pO) = 0
      | p k => rw [z 0 (by rw [ss, (Rn_o k).1]; gcongr; exact (Pn_far k).le)]; simp) using 1
  --> ⊢ X1 = fun ψ x => ∑ i, (-fn 0 0 (ss (x i)) * ‖gr ψ x i‖ ^ 2 + 2 * -fn 0 1 (ss (x i)) * ⟪x i - pO, gr ψ x i⟫ ^ 2 + (5 * -fn 0 1 (ss (x i)) + 2 * ss (x i) * -fn 0 2 (ss (x i))) * ψ x * ⟪x i - pO, gr ψ x i⟫) + pot (vk fun x => -fn 0 0 (ss x) • (x - pO)) x * ψ x ^ 2
  funext ψ x
  --> ψ : Cf → ℝ;  x : Cf
  --> ⊢ X1 ψ x = ∑ i, (-fn 0 0 (ss (x i)) * ‖gr ψ x i‖ ^ 2 + 2 * -fn 0 1 (ss (x i)) * ⟪x i - pO, gr ψ x i⟫ ^ 2 + (5 * -fn 0 1 (ss (x i)) + 2 * ss (x i) * -fn 0 2 (ss (x i))) * ψ x * ⟪x i - pO, gr ψ x i⟫) + pot (vk fun x => -fn 0 0 (ss x) • (x - pO)) x * ψ x ^ 2
  have e x y : vk (fun x => (-fn 0 0 (ss x)) • (x - pO)) x y = -vk gv x y := by
    simp only [vk, neg_smul, neg_sub_neg, ← neg_div, ← inner_neg_left, neg_sub]; /-> ⊢ ⟪fn 0 0 (ss y) • (y - pO) - fn 0 0 (ss x) • (x - pO), x - y⟫ / ‖x - y‖ ^ 3 = ⟪gv y - gv x, x - y⟫ / ‖x - y‖ ^ 3 -/ rfl
  rw [X1, neg_add, ← Finset.sum_neg_distrib]; refine congrArg₂ _ (Finset.sum_congr rfl fun i _ => ?_) ?_
  --> i : Fin 34;  x✝ : i ∈ Finset.univ  ⊢ -kv (x i) (ψ x) (gr ψ x i) = … + …
  · simp [kv, ff, rad, ss]; ring
  --> ⊢ -(pot (vk gv) x * ψ x ^ 2) = pot (vk fun x => -fn 0 0 (ss x) • (x - pO)) x * ψ x ^ 2
  · simp only [pot, ee, ne', e, mul_neg, Finset.sum_neg_distrib]; /-> ⊢ -(((∑ i, ∑ j, vk gv (x i) (x j)) / 2 - ∑ i, ∑ n, Zn n * vk gv (x i) (Rn n)) * ψ x ^ 2) = ((-∑ x_1, ∑ x_2, vk gv (x x_1) (x x_2)) / 2 - -∑ x_1, ∑ x_2, Zn x_2 * vk gv (x x_1) (Rn x_2)) * ψ x ^ 2 -/ ring
lemma sm2 {E} (L : Low E) : Sm E X2 := by
  obtain ⟨M, hM⟩ := Continuous.bounded_above_of_compact_support (f := fun x => (ff 3 (rad x), (2 * ff 4 (rad x)) • (x - pO))) (by fun_prop)
    (HasCompactSupport.intro (isCompact_closedBall pO 2.625) fun x hx => by
      --> x : Space;  hx : x ∉ Metric.closedBall pO 2.625  ⊢ (ff 3 (rad x), (2 * ff 4 (rad x)) • (x - pO)) = 0
      have : 2.625 ≤ rad x := by simp [dist_eq_norm] at hx; /-> hx : 2.625 < ‖x - pO‖ -/ exact hx.le
      simp [ff_z H this])
  --> M : ℝ;  hM : ∀ (x : Space), ‖(ff 3 (rad x), (2 * ff 4 (rad x)) • (x - pO))‖ ≤ M
  refine removal L (F := fun x => ff 3 (rad x)) (d := fun x => (2 * ff 4 (rad x)) • (x - pO)) ((fn_s 3 0).comp ss_s) (by fun_prop) (fun y => ?_) (fun y => (GF0 H (norm_nonneg _)).2)
    (fun x => (norm_prod_le_iff.1 (hM x)).1) fun x => (norm_prod_le_iff.1 (hM x)).2
  --> y : Space  ⊢ HasFDerivAt (fun x => ff 3 (rad x)) ((innerSL ℝ) ((2 * ff 4 (rad y)) • (y - pO))) y
  refine ((fn_d 3 0 H.2.2.2.1.2 _).comp_hasFDerivAt y (ss_d y)).congr_fderiv ?_
  --> ⊢ fn 3 (0 + 1) (ss y) • 2 • (innerSL ℝ) (y - pO) = (innerSL ℝ) ((2 * ff 4 (rad y)) • (y - pO))
  ext v; simp [ff, rad, ss]; /-> v : Space  ⊢ fn 3 1 (‖y - pO‖ ^ 2) * (2 * (⟪y, v⟫ - ⟪pO, v⟫)) = 2 * fn 3 1 (‖y - pO‖ ^ 2) * (⟪y, v⟫ - ⟪pO, v⟫) -/ ring
lemma one_body (h : Tst ψ) (P : Pauli 17 ψ) (N : ∫ x, ψ x ^ 2 = 1) :
    ∃ a, HI (fun x : Cf => ∑ i, qq (x i) (ψ x) (gr ψ x i)) a ∧ 0 ≤ a + 2 * ∑ k ∈ Finset.range 7, vn k := by
  have I i : Integrable fun x : Cf => qq (x i) (ψ x) (gr ψ x i) := by
    unfold qq
    --> ⊢ Integrable (fun x => qf (rad (x i)) * ‖gr ψ x i‖ ^ 2 + 2 * ff 1 (rad (x i)) * ⟪x i - pO, gr ψ x i⟫ ^ 2 + bf (rad (x i)) * ψ x * ⟪x i - pO, gr ψ x i⟫ + U0 (rad (x i)) * ψ x ^ 2 + U1 (rad (x i)) * (cb (x i) pO * ψ x ^ 2)) volume
    exact Integrable.add (h.int (by have := h.g i; have := h.c; fun_prop) (by simp +contextual)) (h.icb U1_c i)
  have a0 := area0
  --> a0 : 0 < area
  obtain ⟨c, hc⟩ : ∃ c : ℝ, c ^ 2 = area⁻¹ := ⟨_, Real.sq_sqrt (by positivity)⟩
  have R0 : (0:ℝ) ≤ 2.625 := by norm_num
  have z k (hk : k ∈ Finset.range 7) r (h : 2.625 ≤ r) : ff (6 + k) r = 0 := ff_z H h _ (by have := Finset.mem_range.1 hk; /-> k : ℕ;  hk : k ∈ Finset.range 7;  r : ℝ;  h : 2.625 ≤ r;  this : k < 7  ⊢ 6 + k < 31 -/ omega)
  refine ⟨_, HI.sum _ fun i => hI (I i), (manyb h P N (v := fun k y => c * ff (6 + k) ‖y - pO‖) (Finset.range 7) (fun k => by fun_prop)
    (fun k hk => (radint R0 (ff_c _) (z k hk) continuous_zero).1.mul_left) qq I fun u d dc ud => ?_).trans ?_⟩
  --> u : Space → ℝ;  d : Space → Space;  dc : Continuous d
  --> ud : ∀ (y : Space), HasFDerivAt u ((innerSL ℝ) (d y)) y
  --> ⊢ 0 ≤ (∫ (y : Space), qq y (u y) (d y)) + ∑ k ∈ Finset.range 7, (∫ (y : Space), c * ff (6 + k) ‖y - pO‖ * u y) ^ 2
  · have uc : Continuous u := continuous_iff_continuousAt.2 fun y => (ud y).continuousAt
    refine (oneb (P := fun r => r ^ 2 * pf r) (B := fun r => r ^ 3 * bf r) (W := fun r => r ^ 2 * U0 r + r * U1 r) (by fun_prop) (by fun_prop) (by fun_prop) qf_c
      (fun r h => by unfold qf; linarith [GF0 H h.le, H.1.2.2.2.2]) R0 qq (fun r p w u ξ => ?_) (fun r p w u ξ => ?_)
      (fun u => ∑ k ∈ Finset.range 7, (∫ r in 0..2.625, r ^ 2 * ff (6 + k) r * u r) ^ 2) (fun _ => by positivity)
      (fun u d a b => by simpa [form, Numerics.rank] using radial H (l := 0) (by omega) u d a b)
      (fun u d a b => by simpa [form, Numerics.rank] using radial H (l := 1) (by omega) u d a b) dc ud).trans_eq ?_
    --> ud : ∀ (y : Space), HasFDerivAt u✝ ((innerSL ℝ) (d y)) y;  uc : Continuous u✝;  r : ℝ;  p : 0 < r
    --> w : ↑Sp;  u : ℝ;  ξ : Space
    --> ⊢ r ^ 2 * qq (pO + r • ↑w) u ξ = r ^ 2 * pf r * ⟪ξ, ↑w⟫ ^ 2 + r ^ 3 * bf r * u * ⟪ξ, ↑w⟫ + (r ^ 2 * U0 r + r * U1 r) * u ^ 2 + qf r * (r ^ 2 * (‖ξ‖ ^ 2 - ⟪ξ, ↑w⟫ ^ 2))
    · rw [real_inner_comm]; simp [qq, rad, cb, norm_smul, abs_of_pos p, real_inner_smul_left, pf, qf, dg]; field_simp; /-> ⊢ r * ((ff 0 r * 2 + ff 3 r + par 3) * ‖ξ‖ ^ 2 + r ^ 2 * 2 ^ 2 * ff 1 r * ⟪↑w, ξ⟫ ^ 2 + r * 2 * ⟪↑w, ξ⟫ * bf r * u + 2 * u ^ 2 * U0 r) + 2 * u ^ 2 * U1 r = r * ⟪↑w, ξ⟫ * (⟪↑w, ξ⟫ * (2 * (ff 0 r + r ^ 2 * 2 * ff 1 r) + ff 3 r + par 3) + r * 2 * bf r * u) + 2 * u ^ 2 * (r * U0 r + U1 r) + r * (ff 0 r * 2 + ff 3 r + par 3) * (‖ξ‖ ^ 2 - ⟪↑w, ξ⟫ ^ 2) -/ ring
    --> ud : ∀ (y : Space), HasFDerivAt u✝ ((innerSL ℝ) (d y)) y;  uc : Continuous u✝;  r : ℝ;  p : 2.625 < r
    --> w : ↑Sp;  u : ℝ;  ξ : Space  ⊢ 0 ≤ qq (pO + r • ↑w) u ξ
    · have r0 := R0.trans_lt p; have := H.1.2.1; have := H.1.2.2.2.2
      --> r0 : 0 < r;  this✝ : 0 < par 0;  this : 0 < par 3
      have e : dV r = 0 := by rw [dV, min_eq_right ((one_le_div (by norm_num)).2 (by linarith))]; /-> ⊢ 8 - 12 * 1 + 4 * 1 ^ 3 = 0 -/ norm_num
      simp [qq, rad, norm_smul, abs_of_pos r0, qf, bf, U0, U1, self1, Finset.sum_range_succ, ff_z H p.le, e]; /-> ⊢ 0 ≤ par 3 / 2 * ‖ξ‖ ^ 2 + par 0 * u ^ 2 -/ positivity
    --> ⊢ (∫ (y : Space), qq y (u y) (d y)) + area * ∑ k ∈ Finset.range 7, (∫ (r : ℝ) in 0..2.625, r ^ 2 * ff (6 + k) r * (fun r => (∫ (w : ↑Sp), u (pO + r • ↑w)) / area) r) ^ 2 = …
    · rw [Finset.mul_sum]; refine congrArg _ (Finset.sum_congr rfl fun k hk => ?_)
      --> k : ℕ;  hk : k ∈ Finset.range 7  ⊢ area * … = …
      simp only [mul_assoc c, integral_const_mul, (radint R0 (ff_c _) (z k hk) uc).2, ← mul_div_assoc, intervalIntegral.integral_div, mul_pow, hc]; /-> ⊢ area * ((∫ (x : ℝ) in 0..2.625, x ^ 2 * ff (6 + k) x * ∫ (w : ↑Sp), u (pO + x • ↑w)) / area) ^ 2 = area⁻¹ * (∫ (r : ℝ) in 0..2.625, r ^ 2 * ff (6 + k) r * ∫ (w : ↑Sp), u (pO + r • ↑w)) ^ 2 -/ field_simp
  --> ⊢ (∑ i, ∫ (x : Cf), qq (x i) (ψ x) (gr ψ x i)) + 2 * ∑ k ∈ Finset.range 7, ∫ (y : Space), (c * ff (6 + k) ‖y - pO‖) ^ 2 ≤ (∑ i, ∫ (x : Cf), qq (x i) (ψ x) (gr ψ x i)) + 2 * ∑ k ∈ Finset.range 7, vn k
  · gcongr with k hk
    --> k : ℕ;  hk : k ∈ Finset.range 7  ⊢ ∫ (y : Space), (c * ff (6 + k) ‖y - pO‖) ^ 2 ≤ vn k
    have := (radint R0 (v := fun r => ff (6 + k) r ^ 2) (by fun_prop) (fun r h => by simp [z k hk r h]) (u := fun _ => 1) continuous_const).2
    --> this : ∫ (y : Space), ff (6 + k) ‖y - pO‖ ^ 2 * 1 = ∫ (r : ℝ) in 0..2.625, r ^ 2 * ff (6 + k) r ^ 2 * ∫ (w : ↑Sp), 1
    simp only [mul_one, s1.2, intervalIntegral.integral_mul_const] at this
    --> this : ∫ (y : Space), ff (6 + k) ‖y - pO‖ ^ 2 = (∫ (x : ℝ) in 0..2.625, x ^ 2 * ff (6 + k) x ^ 2) * area
    simp only [mul_pow, integral_const_mul, this, hc]
    --> ⊢ area⁻¹ * ((∫ (x : ℝ) in 0..2.625, x ^ 2 * ff (6 + k) x ^ 2) * area) ≤ vn k
    exact le_of_eq_of_le (by field_simp) (vnorm H (Finset.mem_range.1 hk))
lemma pair3 {x y} (hx : x ≠ pO) (hy : y ≠ pO) (e : x ≠ y) : KK (rad x) (rad y) ⟪dir x, dir y⟫ - par 2 ≤ (ff 3 (rad x) + ff 3 (rad y) + par 3) * cb x y + vk gv x y := by
  obtain ⟨r0, v1, ex⟩ := dir_p hx; obtain ⟨s0, w1, ey⟩ := dir_p hy
  --> r0 : 0 < rad x;  v1 : ‖dir x‖ = 1;  ex : x - pO = rad x • dir x;  s0 : 0 < rad y;  w1 : ‖dir y‖ = 1
  --> ey : y - pO = rad y • dir y
  have dp := norm_pos_iff.2 (sub_ne_zero.2 e)
  --> dp : 0 < ‖x - y‖
  have d : x - y = rad x • dir x - rad y • dir y := by rw [← ex, ← ey]; /-> ⊢ x - y = x - pO - (y - pO) -/ abel
  have p := pair_ok H (c := ⟪dir x, dir y⟫) r0.le s0.le (by simpa [v1, w1] using abs_real_inner_le_norm (dir x) (dir y)) dp
    (by rw [d, norm_sub_sq_real]; simp [norm_smul, v1, w1, real_inner_smul_left, real_inner_smul_right]; /-> ⊢ rad x ^ 2 - 2 * (rad y * (rad x * ⟪dir x, dir y⟫)) + rad y ^ 2 = (rad y - rad x) ^ 2 + 2 * rad x * rad y * (1 - ⟪dir x, dir y⟫) -/ ring)
  --> p : (KK (rad x) (rad y) ⟪dir x, dir y⟫ - par 2) * ‖x - y‖ ≤ ff 3 (rad x) + ff 3 (rad y) + par 3 + ((gg (rad y) - gg (rad x)) * (rad y - rad x) + (gg (rad x) * rad y + gg (rad y) * rad x) * (1 - ⟪dir x, dir y⟫)) / ‖x - y‖ ^ 2
  have i : ⟪gv x - gv y, x - y⟫ = (gg (rad y) - gg (rad x)) * (rad y - rad x) + (gg (rad x) * rad y + gg (rad y) * rad x) * (1 - ⟪dir x, dir y⟫) := by
    simp only [gv, gg, d, ex, ey, inner_sub_left, inner_sub_right, real_inner_smul_left, real_inner_smul_right, real_inner_self_eq_norm_sq, v1, w1, real_inner_comm (dir x) (dir y)]; /-> ⊢ rad x * (ff 0 (rad x) * (rad x * 1 ^ 2)) - rad x * (ff 0 (rad y) * (rad y * ⟪dir x, dir y⟫)) - (rad y * (ff 0 (rad x) * (rad x * ⟪dir x, dir y⟫)) - rad y * (ff 0 (rad y) * (rad y * 1 ^ 2))) = (rad y * ff 0 (rad y) - rad x * ff 0 (rad x)) * (rad y - rad x) + (rad x * ff 0 (rad x) * rad y + rad y * ff 0 (rad y) * rad x) * (1 - ⟪dir x, dir y⟫) -/ ring
  rw [← i, ← le_div_iff₀ dp] at p
  --> p : KK (rad x) (rad y) ⟪dir x, dir y⟫ - par 2 ≤ (ff 3 (rad x) + ff 3 (rad y) + par 3 + ⟪gv x - gv y, x - y⟫ / ‖x - y‖ ^ 2) / ‖x - y‖
  exact p.trans_eq (by unfold cb vk; /-> ⊢ (ff 3 (rad x) + ff 3 (rad y) + par 3 + ⟪gv x - gv y, x - y⟫ / ‖x - y‖ ^ 2) / ‖x - y‖ = … * (1 / ‖x - y‖) + ⟪gv x - gv y, x - y⟫ / ‖x - y‖ ^ 3 -/ ring)
lemma ext3 {x} (hx : x ≠ pO) : ∑ n, Zn n * vk gv x (Rn n) + ff 3 (rad x) * ∑ n, Zn n * cb x (Rn n) ≤ 8 * (ff 0 (rad x) + ff 3 (rad x)) * cb x pO + (ff 5 (rad x) + par 4) := by
  obtain ⟨r0, v1, ex⟩ := dir_p hx
  --> r0 : 0 < rad x;  v1 : ‖dir x‖ = 1;  ex : x - pO = rad x • dir x
  rw [Finset.mul_sum, ← Finset.sum_add_distrib, Fin.sum_univ_succAbove _ 1]
  --> ⊢ Zn 1 * vk gv x (Rn 1) + ff 3 (rad x) * (Zn 1 * cb x (Rn 1)) + ∑ i, (Zn (Fin.succAbove 1 i) * vk gv x (Rn (Fin.succAbove 1 i)) + ff 3 (rad x) * (Zn (Fin.succAbove 1 i) * cb x (Rn (Fin.succAbove 1 i)))) ≤ …
  refine add_le_add (le_of_eq ?_) (le_of_eq_of_le (Finset.sum_congr rfl fun k _ => ?_) (ext_ok H r0.le v1))
  --> ⊢ Zn 1 * vk gv x (Rn 1) + ff 3 (rad x) * (Zn 1 * cb x (Rn 1)) = 8 * (ff 0 (rad x) + ff 3 (rad x)) * cb x pO
  · have : 0 < ‖x - pO‖ := r0
    rw [show Rn 1 = pO from rfl, show Zn 1 = 8 from rfl]
    --> ⊢ 8 * vk gv x pO + ff 3 (rad x) * (8 * cb x pO) = 8 * (ff 0 (rad x) + ff 3 (rad x)) * cb x pO
    simp only [vk, gv, cb, sub_self, smul_zero, sub_zero, real_inner_smul_left, real_inner_self_eq_norm_sq]; /-> ⊢ 8 * (ff 0 (rad x) * ‖x - pO‖ ^ 2 / ‖x - pO‖ ^ 3) + ff 3 (rad x) * (8 * (1 / ‖x - pO‖)) = 8 * (ff 0 (rad x) + ff 3 (rad x)) * (1 / ‖x - pO‖) -/ field_simp
  --> k : Fin 10;  x✝ : k ∈ Finset.univ
  --> ⊢ Zn (Fin.succAbove 1 k) * vk gv x (Rn (Fin.succAbove 1 k)) + ff 3 (rad x) * (Zn (Fin.succAbove 1 k) * cb x (Rn (Fin.succAbove 1 k))) = Zo k * ex1 (rad x) (dir x) (Pn k)
  · obtain ⟨a, b⟩ := Rn_o k
    --> a : Rn (Fin.succAbove 1 k) - pO = Pn k;  b : Zn (Fin.succAbove 1 k) = Zo k
    rw [b]; generalize Rn _ = y at a ⊢
    --> y : Space;  a : y - pO = Pn k
    --> ⊢ Zo k * vk gv x y + ff 3 (rad x) * (Zo k * cb x y) = Zo k * ex1 (rad x) (dir x) (Pn k)
    have d : x - y = rad x • dir x - Pn k := by rw [← ex, ← a]; abel
    have z : ff 0 (rad y) = 0 := ff_z H (by rw [rad, a]; exact (Pn_far k).le) 0 (by omega)
    simp only [vk, gv, cb, ex1, gg, z, zero_smul, sub_zero, d, ex, inner_sub_right, real_inner_smul_left, real_inner_smul_right, real_inner_self_eq_norm_sq, v1]; /-> ⊢ Zo k * ((rad x * (ff 0 (rad x) * (rad x * 1 ^ 2)) - ff 0 (rad x) * (rad x * ⟪dir x, Pn k⟫)) / ‖rad x • dir x - Pn k‖ ^ 3) + ff 3 (rad x) * (Zo k * (1 / ‖rad x • dir x - Pn k‖)) = Zo k * (ff 3 (rad x) / ‖rad x • dir x - Pn k‖ + rad x * ff 0 (rad x) * (rad x - ⟪dir x, Pn k⟫) / ‖rad x • dir x - Pn k‖ ^ 3) -/ ring
lemma pointw (ψ : Cf → ℝ) {x : Cf} (hx : ∀ i, x i ≠ pO) (hd : ∀ i j, j ≠ i → x i ≠ x j) :
    ∑ i, qq (x i) (ψ x) (gr ψ x i) + par 1 * ∑ i, dV (rad (x i)) * (cb (x i) pO * ψ x ^ 2) + X1 ψ x + X2 ψ x ≤ par 3 * (kin ψ x + ee cb x * ψ x ^ 2) + C0 * ψ x ^ 2 := by
  have a := KK_psd (fun i => rad (x i)) (fun i => dir (x i)) fun i => (dir_p (hx i)).2.1
  --> a : 0 ≤ ∑ i, ∑ j, KK (rad (x i)) (rad (x j)) ⟪dir (x i), dir (x j)⟫ + 2 * ∑ i, ∑ k ∈ Finset.range 6, cen k * ff (13 + k) (rad (x i)) + ∑ k ∈ Finset.range 6, cen k ^ 2
  have b i j : KK (rad (x i)) (rad (x j)) ⟪dir (x i), dir (x j)⟫ - par 2 ≤ ff 3 (rad (x i)) * cb (x i) (x j) + ff 3 (rad (x j)) * cb (x j) (x i) + par 3 * cb (x i) (x j) + vk gv (x i) (x j)
      + if j = i then 2 * (self1 (rad (x i)) - ∑ k ∈ Finset.range 6, cen k * ff (13 + k) (rad (x i))) - par 2 else 0 := by
    split_ifs with e
    --> e : j = i  ⊢ … ≤ … + (… - par 2)
    · subst e; rw [real_inner_self_eq_norm_sq, (dir_p (hx j)).2.1]
      --> ⊢ KK (rad (x j)) (rad (x j)) (1 ^ 2) - par 2 ≤ ff 3 (rad (x j)) * cb (x j) (x j) + ff 3 (rad (x j)) * cb (x j) (x j) + par 3 * cb (x j) (x j) + vk gv (x j) (x j) + (2 * (self1 (rad (x j)) - ∑ k ∈ Finset.range 6, cen k * ff (13 + k) (rad (x j))) - par 2)
      simp only [KK, kk, self1, cbd, vk, sub_self, inner_zero_left, zero_div, Finset.sum_range_succ, Finset.sum_range_zero]; linarith
    --> e : ¬j = i
    --> ⊢ KK (rad (x i)) (rad (x j)) ⟪dir (x i), dir (x j)⟫ - par 2 ≤ ff 3 (rad (x i)) * cb (x i) (x j) + ff 3 (rad (x j)) * cb (x j) (x i) + par 3 * cb (x i) (x j) + vk gv (x i) (x j) + 0
    · rw [cbs (x j)]; /-> ⊢ … ≤ ff 3 (rad (x i)) * cb (x i) (x j) + ff 3 (rad (x j)) * cb (x i) (x j) + par 3 * cb (x i) (x j) + vk gv (x i) (x j) + 0 -/ linarith [pair3 H (hx i) (hx j) (hd i j e)]
  have b := Finset.sum_le_sum (s := Finset.univ) fun i _ => Finset.sum_le_sum (s := Finset.univ) fun j _ => b i j
  --> b : ∑ i, ∑ i_1, (KK (rad (x i)) (rad (x i_1)) ⟪dir (x i), dir (x i_1)⟫ - par 2) ≤ ∑ i, ∑ i_1, (ff 3 (rad (x i)) * cb (x i) (x i_1) + ff 3 (rad (x i_1)) * cb (x i_1) (x i) + par 3 * cb (x i) (x i_1) + vk gv (x i) (x i_1) + if i_1 = i then … else 0)
  simp only [Finset.sum_add_distrib] at b
  --> b : … ≤ ∑ x_1, ∑ x_2, ff 3 (rad (x x_1)) * cb (x x_1) (x x_2) + ∑ x_1, ∑ x_2, ff 3 (rad (x x_2)) * cb (x x_2) (x x_1) + ∑ x_1, ∑ x_2, par 3 * cb (x x_1) (x x_2) + ∑ x_1, ∑ x_2, vk gv (x x_1) (x x_2) + ∑ x_1, ∑ x_2, if x_2 = x_1 then 2 * (self1 (rad (x x_1)) - ∑ k ∈ Finset.range 6, cen k * ff (13 + k) (rad (x x_1))) - par 2 else 0
  rw [Finset.sum_comm (f := fun i j => ff 3 (rad (x j)) * cb (x j) (x i))] at b
  --> b : … ≤ … + ∑ y, ∑ x_1, ff 3 (rad (x y)) * cb (x y) (x x_1) + … + ∑ x_1, ∑ x_2, vk gv (x x_1) (x x_2) + …
  have c i : qq (x i) (ψ x) (gr ψ x i) + par 1 * (dV (rad (x i)) * (cb (x i) pO * ψ x ^ 2)) + ψ x ^ 2 * (∑ n, Zn n * vk gv (x i) (Rn n) + ff 3 (rad (x i)) * ∑ j, cb (x i) (x j) + self1 (rad (x i))) ≤
      kv (x i) (ψ x) (gr ψ x i) + (ff 3 (rad (x i)) * ei ψ x i + ψ x * ⟪(2 * ff 4 (rad (x i))) • (x i - pO), gr ψ x i⟫ / 2) + par 3 * (‖gr ψ x i‖ ^ 2 / 2) + (par 0 + par 4) * ψ x ^ 2 := by
    simp only [qq, kv, ei, vi, qf, bf, U0, U1, real_inner_smul_left]; linear_combination ψ x ^ 2 * ext3 H (hx i)
  have c := Finset.sum_le_sum (s := Finset.univ) fun i _ => c i
  --> c : ∑ i, (… + …) ≤ ∑ i, (… + (par 0 + par 4) * ψ x ^ 2)
  simp only [X1, X2, pot, ee, ne', kin, C0, Finset.sum_ite_eq', Finset.mem_univ, if_true, Finset.sum_add_distrib, Finset.sum_sub_distrib, ← Finset.mul_sum, Finset.sum_const, Finset.card_univ, Fintype.card_fin, nsmul_eq_mul, Nat.cast_ofNat] at b c ⊢
  --> b : ∑ x_1, ∑ x_2, KK (rad (x x_1)) (rad (x x_2)) ⟪dir (x x_1), dir (x x_2)⟫ - 34 * (34 * par 2) ≤ ∑ x_1, ff 3 (rad (x x_1)) * ∑ i, cb (x x_1) (x i) + ∑ x_1, ff 3 (rad (x x_1)) * ∑ i, cb (x x_1) (x i) + par 3 * ∑ i, ∑ i_1, cb (x i) (x i_1) + ∑ x_1, ∑ x_2, vk gv (x x_1) (x x_2) + (2 * (∑ x_1, self1 (rad (x x_1)) - ∑ x_1, …) - 34 * par 2)
  --> ⊢ … + -(∑ i, kv (x i) (ψ x) (gr ψ x i) + ((∑ i, ∑ j, vk gv (x i) (x j)) / 2 - ∑ i, ∑ n, Zn n * vk gv (x i) (Rn n)) * ψ x ^ 2) + -(∑ x_1, ff 3 (rad (x x_1)) * ei ψ x x_1 + ∑ x_1, ψ x * ⟪(2 * ff 4 (rad (x x_1))) • (x x_1 - pO), gr ψ x x_1⟫ / 2) ≤ par 3 * (∑ i, ‖gr ψ x i‖ ^ 2 / 2 + (∑ i, ∑ j, cb (x i) (x j)) / 2 * ψ x ^ 2) + (34 * (par 0 + par 4) + 561 * par 2 + (∑ k ∈ Finset.range 6, cen k ^ 2) / 2) * ψ x ^ 2
  linear_combination c + ψ x ^ 2 / 2 * (a + b)
def Bd : ℝ := 2 * ∑ k ∈ Finset.range 7, vn k + C0 + 80000 * par 3
lemma bounds {U : ℝ} (U0 : 0 ≤ U) (hU : Bd ≤ U * par 1) : 0 ≤ quantity ∧ quantity ≤ U := by
  let S := {ψ | M0.IsState ψ}
  rw [show quantity = sInf ((M0.perturb spr).energy '' S) - sInf (M0.energy '' S) from rfl]
  --> ⊢ 0 ≤ sInf ((M0.perturb spr).energy '' S) - sInf (M0.energy '' S) ∧ sInf ((M0.perturb spr).energy '' S) - sInf (M0.energy '' S) ≤ U
  rcases S.eq_empty_or_nonempty with e | ne
  --> e : S = ∅
  · simp [e, U0]
  --> ne : S.Nonempty
  have T {ψ} (s : M0.IsState ψ) : Tst ψ := ⟨s.1, s.2.1⟩
  have pos (ψ : Cf → ℝ) : 0 ≤ ∫ x, kin ψ x ∧ 0 ≤ ∫ x, ee cb x * ψ x ^ 2 := ⟨integral_nonneg (kin0 ψ), integral_nonneg fun x => mul_nonneg (ee0 x) (sq_nonneg _)⟩
  have lb ψ (s : M0.IsState ψ) : nuclearRepulsion nuclei - 39304 ≤ M0.energy ψ := by
    linarith [(en_e s 0).1, ((T s).ien 0).2, (T s).neb, s.2.2.2, pos ψ]
  have b0 : BddBelow (M0.energy '' S) := ⟨_, Set.forall_mem_image.2 lb⟩
  set E := sInf (M0.energy '' S)
  --> ⊢ 0 ≤ sInf ((M0.perturb spr).energy '' S) - E ∧ sInf ((M0.perturb spr).energy '' S) - E ≤ U
  have l0 ψ (s : M0.IsState ψ) : E ≤ M0.energy ψ := csInf_le b0 ⟨ψ, s, rfl⟩
  have l1 : E ∈ lowerBounds ((M0.perturb spr).energy '' S) := Set.forall_mem_image.2 fun ψ s => by linarith [l0 ψ s, (en_e s 0).2, spr_0 (T s)]
  refine ⟨sub_nonneg.2 (le_csInf (ne.image _) l1), ?_⟩
  --> ⊢ sInf ((M0.perturb spr).energy '' S) - E ≤ U
  have L : Low (E - nuclearRepulsion nuclei) := low_of fun ψ s => by rw [(en_e s _).1]; /-> ψ : (Fin 34 → Space) → ℝ;  s : M0.IsState ψ  ⊢ 0 ≤ M0.energy ψ - nuclearRepulsion nuclei - (E - nuclearRepulsion nuclei) -/ linarith [l0 ψ s]
  obtain ⟨u, -, lim, hu⟩ := exists_seq_tendsto_sInf (ne.image _) b0
  --> u : ℕ → ℝ;  lim : Tendsto u atTop (𝓝 (sInf (M0.energy '' S)));  hu : ∀ (n : ℕ), u n ∈ M0.energy '' S
  choose φ s e using hu
  --> φ : ℕ → (Fin 34 → Space) → ℝ;  s : ∀ (n : ℕ), φ n ∈ S;  e : ∀ (n : ℕ), M0.energy (φ n) = u n
  have s n : M0.IsState (φ n) := s n
  have near {δ : ℝ} (h : 0 < δ) : ∀ᶠ n in atTop, M0.energy (φ n) < E + δ := by simp only [e]; /-> ⊢ ∀ᶠ (n : ℕ) in atTop, u n < E + δ -/ exact lim.eventually (gt_mem_nhds (lt_add_of_pos_right _ h))
  obtain ⟨-, -, p1, -, ε⟩ := H.1
  --> p1 : 0 < par 1;  ε : 0 < par 3
  have sm {f} (k : Sm (E - nuclearRepulsion nuclei) f) {δ : ℝ} (h : 0 < δ) : ∀ᶠ n in atTop, Integrable (f (φ n)) ∧ 0 ≤ (∫ x, f (φ n) x) + 2 * δ := by
    obtain ⟨η, η0, η1⟩ := exists_pos_mul_lt h (3 * (E - nuclearRepulsion nuclei) + 200000)
    --> η : ℝ;  η0 : 0 < η;  η1 : (3 * (E - nuclearRepulsion nuclei) + 200000) * η < δ
    obtain ⟨t, t0, ht⟩ := k η η0
    --> t : ℝ;  t0 : t > 0
    --> ht : ∀ (ψ : Cf → ℝ), Tst ψ → Pauli 17 ψ → Integrable (f ψ) volume ∧ 0 ≤ (∫ (x : Cf), en (E - nuclearRepulsion nuclei) ψ x) + t * ((∫ (x : Cf), f ψ x) + η * ∫ (x : Cf), nn ψ x)
    filter_upwards [near one_pos, near (mul_pos t0 h)] with n n1 n2
    --> n : ℕ;  n1 : M0.energy (φ n) < E + 1;  n2 : M0.energy (φ n) < E + t * δ
    have h := T (s n)
    --> h : Tst (φ n)
    obtain ⟨I, q⟩ := ht _ h (s n).2.2.1
    --> I : Integrable (f (φ n)) volume
    --> q : 0 ≤ (∫ (x : Cf), en (E - nuclearRepulsion nuclei) (φ n) x) + t * ((∫ (x : Cf), f (φ n) x) + η * ∫ (x : Cf), nn (φ n) x)
    have : ∫ x, nn (φ n) x ≤ 3 * (E - nuclearRepulsion nuclei) + 200000 := by linarith [(en_e (s n) 0).1, (h.ien 0).2, h.neb, (s n).2.2.2, pos (φ n), h.inn.2]
    rw [(en_e (s n) _).1] at q
    --> q : 0 ≤ M0.energy (φ n) - nuclearRepulsion nuclei - (E - nuclearRepulsion nuclei) + …
    exact ⟨I, nonneg_of_mul_nonneg_right (by linear_combination q + n2.le + t * η * this + t * η1.le) t0⟩
  refine le_of_forall_pos_le_add fun δ δ0 => ?_
  --> δ : ℝ;  δ0 : 0 < δ  ⊢ sInf ((M0.perturb spr).energy '' S) - E ≤ U + δ
  obtain ⟨n, n0, ⟨i1, x1⟩, ⟨i2, x2⟩, -, x3⟩ := ((near δ0).and <| (sm (sm1 H L) ε).and <| (sm (sm2 H L) ε).and (sm (sm3 L) one_pos)).exists
  --> n : ℕ;  n0 : M0.energy (φ n) < E + δ;  i1 : Integrable (X1 (φ n)) volume
  --> x1 : 0 ≤ (∫ (x : Cf), X1 (φ n) x) + 2 * par 3;  i2 : Integrable (X2 (φ n)) volume
  --> x2 : 0 ≤ (∫ (x : Cf), X2 (φ n) x) + 2 * par 3;  x3 : 0 ≤ (∫ (x : Cf), X3 (φ n) x) + 2 * 1
  have h := T (s n); have N := (s n).2.2.2
  --> h : Tst (φ n);  N : ∫ (x : Fin 34 → Space), φ n x ^ 2 = 1
  have e3 : ∫ x, X3 (φ n) x = _ := (((hI (h.ine kcb)).sub (hI h.ik)).sub ((hI (h.iee kcb)).mul 2)).2
  --> e3 : ∫ (x : Cf), X3 (φ n) x = ((∫ (x : Cf), ne' cb x * φ n x ^ 2) - ∫ (x : Cf), kin (φ n) x) - 2 * ∫ (x : Cf), ee cb x * φ n x ^ 2
  have k : (∫ x, kin (φ n) x) + ∫ x, ee cb x * φ n x ^ 2 ≤ 79996 := by linarith [h.neb, pos (φ n)]
  obtain ⟨a, ia, ha⟩ := one_body H h (s n).2.2.1 N
  --> a : ℝ;  ia : HI (fun x => ∑ i, qq (x i) (φ n x) (gr (φ n) x i)) a
  --> ha : 0 ≤ a + 2 * ∑ k ∈ Finset.range 7, vn k
  have d : ∀ᵐ x : Cf, ∀ i j, j ≠ i → x i ≠ x j := ae_all_iff.2 fun i => ae_all_iff.2 fun j => eventually_imp_distrib_left.2 fun e => ae_ne i (fun x => x j) (by fun_prop) (by simp [e])
  have m := (((ia.add ((HI.sum Finset.univ fun i => hI (h.icb dV_c i)).mul (par 1))).add (hI i1)).add (hI i2)).lea ((((hI h.ik).add (hI (h.iee kcb))).mul (par 3)).add ((hI h.i2).mul C0))
    (by filter_upwards [ae_O, d] with x a b; /-> ia : HI (fun x => ∑ i, qq (x i) (φ n x) (gr (φ n) x i)) a✝;  ha : 0 ≤ a✝ + 2 * ∑ k ∈ Finset.range 7, vn k;  x : Cf;  a : ∀ (i : Fin 34), x i ≠ pO;  b : ∀ (i j : Fin 34), j ≠ i → x i ≠ x j  ⊢ ∑ i, qq (x i) (φ n x) (gr (φ n) x i) + par 1 * ∑ i, dV (rad (x i)) * (cb (x i) pO * φ n x ^ 2) + X1 (φ n) x + X2 (φ n) x ≤ par 3 * (kin (φ n) x + ee cb x * φ n x ^ 2) + C0 * φ n x ^ 2 -/ exact pointw H _ a b)
  --> m : ((a + par 1 * ∑ i, ∫ (x : Cf), dV (rad (x i)) * (cb (x i) pO * φ n x ^ 2)) + ∫ (x : Cf), X1 (φ n) x) + ∫ (x : Cf), X2 (φ n) x ≤ par 3 * ((∫ (x : Cf), kin (φ n) x) + ∫ (x : Cf), ee cb x * φ n x ^ 2) + C0 * ∫ (x : Cf), φ n x ^ 2
  rw [← (spr_i h).2, N] at m
  --> m : ((a + par 1 * ∫ (x : Cf), (fun x => spr x * φ n x ^ 2) x) + ∫ (x : Cf), X1 (φ n) x) + ∫ (x : Cf), X2 (φ n) x ≤ … + C0 * 1
  have : ∫ x, spr x * φ n x ^ 2 ≤ U := le_of_mul_le_mul_left (by unfold Bd at hU; linear_combination m + par 3 * k + hU + ha + x1 + x2) p1
  linarith [csInf_le ⟨_, l1⟩ (Set.mem_image_of_mem _ (show φ n ∈ S from s n)), (en_e (s n) 0).2]
end
lemma final (H : Facts) {U : ℝ} (U0 : 0 < U) (h : Bd / par 1 < U) : Claim 0 ∧ ¬Claim U := by
  obtain ⟨a, b⟩ := bounds H (le_max_left 0 (Bd / par 1)) ((div_le_iff₀ H.1.2.2.1).1 (le_max_right _ _))
  --> a : 0 ≤ quantity;  b : quantity ≤ max 0 (Bd / par 1)
  exact ⟨a, not_le.2 (b.trans_lt (max_lt U0 h))⟩
theorem main : Facts → Claim (0) ∧ ¬Claim (0.00001635883) := fun H =>
  final H (by norm_num) (lt_of_eq_of_lt (by unfold Bd C0; ring) H.2.2.2.2.2.2.2.2.2.2.1)
end
```
